# BeLi₂H₂⁺ near a given geometry: bounds proved in Lean

## Problem

I want rigorous lower and upper bounds on the minimum of the ground-state energy of BeLi₂H₂⁺ (11 electrons), in hartree, over all geometries in which every nucleus is within 0.15 bohr of its position in the Lean file below. The Hamiltonian is the nonrelativistic Coulomb one, with point nuclei clamped at each geometry, and the energy includes their repulsion.

## Result

The exact value is between -36.5304 and -30.51289. The bounds differ by 16% of the size of the lower one.

## The claim in Lean 4

```lean
import Mathlib

open MeasureTheory

abbrev Space := EuclideanSpace ℝ (Fin 3)

/-- `N` quantum particles: their masses, their potential energy, and a condition on their wave function. -/
structure Particles (N : ℕ) where
  mass : Fin N → ℝ
  potential : (Fin N → Space) → ℝ
  Allowed : ((Fin N → Space) → ℝ) → Prop

def Particles.IsState {N : ℕ} (S : Particles N) (ψ : (Fin N → Space) → ℝ) : Prop :=
  ContDiff ℝ (⊤ : ℕ∞) ψ ∧ HasCompactSupport ψ ∧ S.Allowed ψ ∧ ∫ x, ψ x ^ 2 = 1

noncomputable def kinetic {N : ℕ} (mass : Fin N → ℝ) (ψ : (Fin N → Space) → ℝ)
    (x : Fin N → Space) : ℝ :=
  ∑ i, ∑ k, fderiv ℝ ψ x (Pi.single i (EuclideanSpace.single k 1)) ^ 2 / (2 * mass i)

noncomputable def Particles.energy {N : ℕ} (S : Particles N) (ψ : (Fin N → Space) → ℝ) : ℝ :=
  ∫ x, (kinetic S.mass ψ x + S.potential x * ψ x ^ 2)

noncomputable def Particles.groundEnergy {N : ℕ} (S : Particles N) : ℝ :=
  sInf (S.energy '' {ψ | S.IsState ψ})

/-- The Pauli principle for electrons, of which the first `up` have spin up and the rest spin down. -/
def Pauli {N : ℕ} (up : ℕ) (ψ : (Fin N → Space) → ℝ) : Prop :=
  ∀ i j : Fin N, i ≠ j → (i.val < up ↔ j.val < up) → ∀ x, ψ (x ∘ Equiv.swap i j) = -ψ x

/-- The Coulomb energy of electrons at `x`, among nuclei given as (charge, position). -/
noncomputable def coulomb {N : ℕ} (nuclei : List (ℝ × Space)) (x : Fin N → Space) : ℝ :=
  ∑ i, ((∑ j ∈ Finset.Iio i, 1 / ‖x i - x j‖) - (nuclei.map fun n => n.1 / ‖x i - n.2‖).sum)

/-- The Coulomb repulsion of the nuclei, with each pair counted once. -/
noncomputable def nuclearRepulsion : List (ℝ × Space) → ℝ
  | [] => 0
  | n :: rest => (rest.map fun m => n.1 * m.1 / ‖n.2 - m.2‖).sum + nuclearRepulsion rest

/-- `N` electrons, `up` of them with spin up, among fixed nuclei. -/
noncomputable def molecule (N up : ℕ) (nuclei : List (ℝ × Space)) : Particles N where
  mass _ := 1
  potential x := coulomb nuclei x + nuclearRepulsion nuclei
  Allowed := Pauli up

/-- The same particles, with a further condition on their wave function. -/
def Particles.restrict {N : ℕ} (S : Particles N) (P : ((Fin N → Space) → ℝ) → Prop) : Particles N :=
  { S with Allowed := fun ψ => S.Allowed ψ ∧ P ψ }

/-- The same particles, with `V` added to their potential energy. -/
def Particles.perturb {N : ℕ} (S : Particles N) (V : (Fin N → Space) → ℝ) : Particles N :=
  { S with potential := fun x => S.potential x + V x }

/-- The energy levels, by the min-max principle. They are counted from 0, with multiplicity. -/
noncomputable def Particles.level {N : ℕ} (S : Particles N) (k : ℕ) : ℝ :=
  sInf {E | ∃ ψ : Fin (k + 1) → (Fin N → Space) → ℝ, ∀ c : Fin (k + 1) → ℝ, ∑ a, c a ^ 2 = 1 →
    S.IsState (∑ a, c a • ψ a) ∧ S.energy (∑ a, c a • ψ a) ≤ E}

noncomputable def mean {N : ℕ} (f ψ : (Fin N → Space) → ℝ) : ℝ :=
  ∫ x, f x * ψ x ^ 2

/-- The value of `A` in the ground state, or its least value if there are several: the lower limit of
`A ψ` as the energy of `ψ` tends to the lowest. -/
noncomputable def Particles.groundValue {N : ℕ} (S : Particles N) (A : ((Fin N → Space) → ℝ) → ℝ) : ℝ :=
  sSup {a | ∃ ε > 0, ∀ ψ, S.IsState ψ → S.energy ψ ≤ S.groundEnergy + ε → a ≤ A ψ}

/-- The ground-state energy with nuclei of the given charges at `R`. -/
noncomputable def surface (N up : ℕ) {M : ℕ} (charges : Fin M → ℝ) (R : Fin M → Space) : ℝ :=
  (molecule N up (List.ofFn fun a => (charges a, R a))).groundEnergy

noncomputable def energyAt : (Fin 5 → Space) → ℝ :=
  surface 11 6 ![4, 3, 3, 1, 1]

noncomputable def sites : Fin 5 → Space :=
  ![!₂[0, 0, 0.542], !₂[0, 4.444, -0.899], !₂[0, -4.444, -0.899],
    !₂[0, -2.363, 1.612], !₂[0, 2.363, 1.612]]

noncomputable def quantity : ℝ :=
  sInf (energyAt '' {R | ∀ a, ‖R a - sites a‖ ≤ 0.15})

def Claim (bound : ℝ) : Prop :=
  bound ≤ quantity
```

## Numerical facts

These assertions were checked in ball arithmetic. The proof assumes them, as the proposition `Facts` about exact real numbers, with their definitions in the namespace `Numerics`. A body of `...` stands for an array in the certificate.

```python
# Left out here: 89 repetitive lines, which define qm_gauss_derivative, qm_gauss_coefficient, qm_boys_down, qm_hermite_coulomb, qm_expansion, qm_product, qm_overlap, qm_slopes, qm_triple, qm_exp_moment, qm_exp_tail, qm_exp_between and more.

def cj(a: Nat, k: Nat) -> Real: ...
def cq(a: Nat, k: Nat) -> Real: ...
def cg(a: Nat, k: Nat) -> Real: ...
def lg(a: Nat, k: Nat) -> Real: ...
def dlo(a: Nat, k: Nat) -> Real: ...
def dhi(a: Nat, k: Nat) -> Real: ...
def pn(a: Nat, k: Nat) -> Real: ...
def xb(a: Nat, k: Nat) -> Real: ...
def lz(a: Nat) -> Real: ...
def lv(a: Nat) -> Real: ...
def al(a: Nat) -> Real: ...
def be(a: Nat) -> Real: ...
def UU(a: Nat) -> Real: ...
def mc(a: Nat) -> Real: ...
def mb(a: Nat) -> Real: ...
def par(a: Nat) -> Real: ...
ww = exp(par(0))
mu = 1/sqrt(ww+ww)
@table(10)
def bb(k: Nat) -> Real:
    return 0.4*1.5**k
@table(5)
def zz(a: Nat) -> Real:
    return exp(lz(a))
@table(8)
def vv(a: Nat) -> Real:
    return exp(lv(a))
@table(5,4)
def ga(a: Nat, k: Nat) -> Real:
    return exp(lg(a,k))
def ZZ(a: Nat) -> Real:
    return real(4) if a==0 else real(3) if a<3 else real(1)
def XX(a: Nat, k: Nat) -> Real:
    return real(0) if k==0 else (real(0) if a==0 else 4.444 if a==1 else -4.444 if a==2 else -2.363 if a==3 else 2.363) if k==1 else (0.542 if a==0 else -0.899 if a<3 else 1.612)
def sfn(m: Real, r: Real) -> Real:
    return erf(m*r)/r if 0.001<r else 2*m/sqrt(pi)*boys(0,m**2*r**2)
def gap(a: Nat) -> Real:
    return 3*zz(a)**5/(8*pi)


def d0(a: Nat, b: Nat) -> Real:
    return sqrt(sum((XX(a,k)-XX(b,k))**2 for k in range(3)))
assert all((a==b and dlo(a,b)==0 and dhi(a,b)==0) or (0<dlo(a,b) and dlo(a,b)<d0(a,b)-0.3 and d0(a,b)+0.3<dhi(a,b)) for a in range(5) for b in range(5))
def ug(l: Real, h: Real, n: Nat, i: Nat) -> Real:
    return l+(h-l)*(i/n)

nu = mu+0.01
def mcell(l: Real, h: Real) -> Real:
    return sum(min(mc(k)*exp(mb(k)*l**2),mc(k)*exp(mb(k)*h**2)) for k in range(14))
def xc(p: Real, q: Real, b: Real) -> Real:
    return sqrt(pi/(q + -b))**3*sqrt(pi/(p+q*(-b)/(q + -b)))**3
def xg(a: Real, c: Real, e: Real, f: Real, b: Real) -> Real:
    m = (e+f)*(-b)/(e+f + -b)
    return -(a*c/(a+c)+e*f/(e+f)) - (a+c)*m/(a+c+m)*(c/(a+c)-f/(e+f))**2
@table(5,5,14,4,4,4,4)
def XC(a: Nat, b: Nat, m: Nat, i: Nat, j: Nat, k: Nat, l: Nat) -> Real:
    return mc(m)*cg(a,i)*cg(b,j)*cg(a,k)*cg(b,l)*xc(ga(a,i)+ga(b,j),ga(a,k)+ga(b,l),mb(m))
@table(5,5,14,4,4,4,4)
def XG(a: Nat, b: Nat, m: Nat, i: Nat, j: Nat, k: Nat, l: Nat) -> Real:
    return xg(ga(a,i),ga(b,j),ga(a,k),ga(b,l),mb(m))
def xlow(s: Real, a: Nat, b: Nat, n: Nat) -> Real:
    u = ug(dlo(a,b),dhi(a,b),200,n)
    v = ug(dlo(a,b),dhi(a,b),200,n+1)
    return sum(min(s*XC(a,b,m,i,j,k,l)*exp(XG(a,b,m,i,j,k,l)*u**2),s*XC(a,b,m,i,j,k,l)*exp(XG(a,b,m,i,j,k,l)*v**2)) for m in range(14) for i in range(4) for j in range(4) for k in range(4) for l in range(4))
assert all(0<1-erf(mu*ug(0,10,400000,i+1)) and ug(0,10,400000,i+1)<mcell(ug(0,10,400000,i),ug(0,10,400000,i+1))*(1-erf(mu*ug(0,10,400000,i+1))) for i in range(400000))
assert all(mb(k)<nu**2 or 0<=mc(k) for k in range(14))
assert 1<sum(min(0,mc(k)*exp((mb(k)-nu**2)*100)) if mb(k)<nu**2 else mc(k)*exp((mb(k)-nu**2)*100) for k in range(14))*(2/sqrt(pi)*0.01)
assert all(mb(m)<ga(a,i) for m in range(14) for a in range(5) for i in range(4))
assert all(-xb(a,b)<xlow(1,a,b,n) and -xb(a,b)<xlow(-real(1),a,b,n) for a in range(5) for b in range(5) for n in range(200))
assert all(0<UU(a) for a in range(5))
assert psd(5,lambda a,b: (1/UU(a) if a==b else 0)-xb(a,b))

def eg(a: Real, b: Real) -> Real:
    return 4*pi*(-b/(2*a**3)+(1+2*b**2)/(4*a**3)*sqrt(pi)*exp(b**2)*(1-erf(b)))
def nf(a: Nat) -> Real:
    return sum(cc(a,i)*cc(a,j)*(4*pi*qm_exp_moment(2,2*zz(a)+bb(i)+bb(j))) for i in range(10) for j in range(10))
def nfg(a: Nat) -> Real:
    return sum(cc(a,i)*cg(a,j)*eg(sqrt(ga(a,j)),(zz(a)+bb(i))/(2*sqrt(ga(a,j)))) for i in range(10) for j in range(4))
def ng(a: Nat) -> Real:
    return sum(cg(a,i)*cg(a,j)*sqrt(pi/(ga(a,i)+ga(a,j)))**3 for i in range(4) for j in range(4))
def npp(a: Nat) -> Real:
    return al(a)**2*nf(a)+2*al(a)*be(a)*nfg(a)+be(a)**2*ng(a)

def pq(a: Nat, b: Nat, l: Real, h: Real) -> Real:
    return (0 if a==b else ZZ(a)*ZZ(b)/h)+sum(min(-cq(a,i)*cq(b,j)*sfn(1/sqrt(vv(i)+vv(j)),l),-cq(a,i)*cq(b,j)*sfn(1/sqrt(vv(i)+vv(j)),h)) for i in range(8) for j in range(8))
e0 = sum(pn(a,b) for a in range(5) for b in range(5))/2-11*(1/sqrt(2*pi*ww))
low = show(e0+11*par(1)-sum(2*npp(a)+UU(a) for a in range(5)))
assert all(pn(a,b)<pq(a,b,ug(dlo(a,b),dhi(a,b),6000,i),ug(dlo(a,b),dhi(a,b),6000,i+1)) for a in range(5) for b in range(5) for i in range(6000))
assert all(ng(a)<1 and 0<UU(a) and gap(a)<al(a)**2 and (al(a)*be(a))**2<(al(a)**2-gap(a))*(be(a)**2+UU(a)) for a in range(5))

def hn() -> Nat: ...
def gr(i: Nat) -> Real:
    return 3*(i/(272003-real(i)))**2
@table(262144)
def gh(i: Nat) -> Real:
    return gr(i+1)-gr(i)
@table(262144,10)
def ge(i: Nat, k: Nat) -> Real:
    return exp(-bb(k)*gr(i))
@table(5,5,10)
def co(t: Nat, a: Nat, k: Nat) -> Real:
    return cc(a,k) if t==0 else cj(a,k) if t==1 else (zz(a)-bb(k))*cc(a,k) if t==2 else -bb(k)*cj(a,k)/2 if t==3 else (bb(k)**2/2-zz(a)**2/8)*cc(a,k)
def va(t: Nat, a: Nat, i: Nat) -> Real:
    return sum(co(t,a,k)*ge(i,k) for k in range(10))
def er(t: Nat, a: Nat, i: Nat) -> Real:
    return abs(sum(co(t,a,k)*ge(i,k)*bb(k) for k in range(10)))*gh(i)+sum(abs(co(t,a,k)*ge(i,k))*(bb(k)*gh(i))**2 for k in range(10)) if i<262143 else sum(abs(co(t,a,k))*ge(i,k) for k in range(10))
def pe(x: Real, e: Real, y: Real, f: Real) -> Real:
    return abs(x)*f+e*abs(y)+e*f
def pl(t: Nat, a: Nat, i: Nat) -> Real:
    return va(0,a,i)*va(t,a,i)-pe(va(0,a,i),er(0,a,i),va(t,a,i),er(t,a,i))
def nm(a: Nat, i: Nat) -> Real:
    return va(1,a,i)-er(1,a,i)+pl(2,a,i)-ZZ(a)
def dv(n: Real, i: Nat) -> Real:
    return n/gr(i+1) if i==0 else min(n*(1/gr(i)),n*(1/gr(i+1) if i<262143 else 0))
@table(262144,8)
def st(i: Nat, k: Nat) -> Real:
    return sfn(1/sqrt(ww+vv(k)),gr(i))
def sl(a: Nat, i: Nat) -> Real:
    return sum(min(cq(a,k)*st(i,k),cq(a,k)*(st(i+1,k) if i<262143 else 0)) for k in range(8))
@table(262144,5,6)
def bs(i: Nat, a: Nat, k: Nat) -> Real:
    return sl(a,i)+dv(nm(a,i),i)+va(3,a,i)-er(3,a,i)+pl(4,a,i) if k==0 else va(1,a,i)-er(1,a,i) if k==1 else -va(1,a,i)-er(1,a,i) if k==2 else -va(0,a,i)**2-pe(va(0,a,i),er(0,a,i),va(0,a,i),er(0,a,i)) if k==3 else gr(i) if k==4 else (1/gr(i+1) if i<262143 else -real(1))
@table(524287,5,6)
def TT(n: Nat, a: Nat, k: Nat) -> Real:
    return bs(n,a,k) if n<hn() else min(TT(2*(n-hn()),a,k),TT(2*(n-hn())+1,a,k)) if n+1<2*hn() else 0
assert all(0<nm(a,0) for a in range(5))

assert hn()==262144

def kid(s: Nat, a: Nat, n: Nat, t: Nat) -> Nat:
    return 2*(n-hn())+t if s==a else n
def sd(p: Nat) -> Nat: ...
def ch(t: Nat, p: Nat) -> Nat: ...
def rt(i: Nat) -> Nat: ...
def pk(a: Nat, n0: Nat, n1: Nat, n2: Nat, n3: Nat, n4: Nat) -> Nat:
    return n0 if a==0 else n1 if a==1 else n2 if a==2 else n3 if a==3 else n4
def cu(l: Real, i: Real, m: Real, j: Real, d: Real) -> Real:
    return max(0,2-max(0,d**2-max(1/i-m,1/j-l)**2)*i*j/2) if 0<i and 0<j else 2
def pm(c: Real, l: Real, h: Real, m: Real, k: Real) -> Real:
    u = max(max(l*m,l*k),max(h*m,h*k))
    v = min(min(l*m,l*k),min(h*m,h*k))
    return max(-v,max((c-1)*u,(c-1)*v))
def pr(a: Nat, b: Nat, n: Nat, m: Nat) -> Real:
    return pm(cu(TT(n,a,4),TT(n,a,5),TT(m,b,4),TT(m,b,5),dlo(a,b)),TT(n,a,1),-TT(n,a,2),TT(m,b,1),-TT(m,b,2))
def xl(a: Nat, b: Nat, n: Nat, m: Nat) -> Nat:
    return 1 if 0<TT(n,a,5) and (1/TT(n,a,5)+dhi(a,b)<TT(m,b,4) or (0<TT(m,b,5) and 1/TT(n,a,5)+1/TT(m,b,5)<dlo(a,b))) else 0
def lf(n0: Nat, n1: Nat, n2: Nat, n3: Nat, n4: Nat) -> Nat:
    w = 1+sum(TT(pk(a,n0,n1,n2,n3,n4),a,3) for a in range(5))
    g = sum(TT(pk(a,n0,n1,n2,n3,n4),a,0) for a in range(5))-par(1)
    s = sum(max(TT(pk(a,n0,n1,n2,n3,n4),a,1)**2,TT(pk(a,n0,n1,n2,n3,n4),a,2)**2)+2*sum(pr(a,b,pk(a,n0,n1,n2,n3,n4),pk(b,n0,n1,n2,n3,n4)) if b<a else 0 for b in range(5)) for a in range(5))
    return 1 if 0<w and 0<g and s<2*w*g else 0
def walk(f: Nat, p: Nat, n0: Nat, n1: Nat, n2: Nat, n3: Nat, n4: Nat) -> Nat:
    return 0 if f==0 else (
      (1 if hn()<=pk(sd(p),n0,n1,n2,n3,n4) and walk(f-1,ch(0,p),kid(sd(p),0,n0,0),kid(sd(p),1,n1,0),kid(sd(p),2,n2,0),kid(sd(p),3,n3,0),kid(sd(p),4,n4,0))==1 and walk(f-1,ch(1,p),kid(sd(p),0,n0,1),kid(sd(p),1,n1,1),kid(sd(p),2,n2,1),kid(sd(p),3,n3,1),kid(sd(p),4,n4,1))==1 else 0) if sd(p)<5 else
      lf(n0,n1,n2,n3,n4) if sd(p)==5 else xl(sd(p)//5%5,sd(p)%5,pk(sd(p)//5%5,n0,n1,n2,n3,n4),pk(sd(p)%5,n0,n1,n2,n3,n4)))
assert all(walk(100,rt(i),524272+i%8,524272+i//8%8,524272+i//64%8,524272+i//512%8,524272+i//4096)==1 for i in range(32768))

def nb() -> Nat: ...
def ul(p: Nat) -> Real: ...
def ux(p: Nat, k: Nat) -> Real: ...
def uR(p: Nat, k: Nat) -> Real: ...
def uC(s: Nat, i: Nat, p: Nat) -> Real: ...
NB = nb()
@table(NB)
def ua(p: Nat) -> Real:
    return exp(ul(p))
def o1(p: Nat, q: Nat, k: Nat) -> Real:
    return qm_overlap(ua(p),ux(p,k),0,ua(q),ux(q,k),0)
def k1(p: Nat, q: Nat, k: Nat) -> Real:
    return qm_slopes(ua(p),ux(p,k),0,ua(q),ux(q,k),0)
@table(NB,NB)
def uS(p: Nat, q: Nat) -> Real:
    return prod(o1(p,q,k) for k in range(3))
@table(NB,NB)
def uK(p: Nat, q: Nat) -> Real:
    return prod(qm_product(ua(p),ux(p,k),0,ua(q),ux(q,k),0,0) for k in range(3))
@table(NB,NB,3)
def uc(p: Nat, q: Nat, k: Nat) -> Real:
    return (ua(p)*ux(p,k)+ua(q)*ux(q,k))/(ua(p)+ua(q))
def uV(p: Nat, q: Nat, a: Nat) -> Real:
    return 2*pi/(ua(p)+ua(q))*uK(p,q)*boys(0,(ua(p)+ua(q))*sum((uc(p,q,k)-uR(a,k))**2 for k in range(3)))
def uH(p: Nat, q: Nat) -> Real:
    return sum(prod(k1(p,q,j) if j==k else o1(p,q,j) for j in range(3)) for k in range(3))/2-sum(ZZ(a)*uV(p,q,a) for a in range(5))
def uG(p: Nat, q: Nat, r: Nat, s: Nat) -> Real:
    a = ua(p)+ua(q)
    b = ua(r)+ua(s)
    return 2*pi**2*sqrt(pi/(a+b))/(a*b)*uK(p,q)*uK(r,s)*boys(0,a*b/(a+b)*sum((uc(p,q,k)-uc(r,s,k))**2 for k in range(3)))
@table(2,6,6)
def uW(s: Nat, i: Nat, j: Nat) -> Real:
    return sum(uC(s,j,p)*sum(uS(p,q)*uC(s,i,q) for q in range(NB)) for p in range(NB))-sum(uW(s,k,j)*uW(s,k,i)/uW(s,k,k) for k in range(i))
@table(2,6,NB)
def uU(s: Nat, i: Nat, p: Nat) -> Real:
    return (uC(s,i,p)-sum(uW(s,k,i)/sqrt(uW(s,k,k))*uU(s,k,p) for k in range(i)))/sqrt(uW(s,i,i))
@table(NB,NB)
def uP(p: Nat, q: Nat) -> Real:
    return sum(uU(0,i,p)*uU(0,i,q) for i in range(6))
@table(NB,NB)
def uQ(p: Nat, q: Nat) -> Real:
    return sum(uU(1,i,p)*uU(1,i,q) for i in range(5))
upp = show(sum(ZZ(a)*ZZ(b)/sqrt(sum((uR(a,k)-uR(b,k))**2 for k in range(3))) for a in range(5) for b in range(a))+sum((uP(p,q)+uQ(p,q))*uH(p,q) for p in range(NB) for q in range(NB))+sum(((uP(p,q)+uQ(p,q))*(uP(r,s)+uQ(r,s))-uP(p,s)*uP(q,r)-uQ(p,s)*uQ(q,r))*uG(p,q,r,s) for p in range(NB) for q in range(NB) for r in range(NB) for s in range(NB))/2)
assert all(0<uW(s,i,i) for s in range(2) for i in range(6))
assert all(sum((uR(a,k)-XX(a,k))**2 for k in range(3))<0.0225 for a in range(5))

assert -36.5304<low
assert upp< -30.51289
```

## Proof

Comments that start with `-->` or `/->` are Lean's own output: what is new in the first goal and its hypotheses before the next tactic, apart from very long entries. In them, … is a subterm that hasn't changed since that goal or hypothesis was last shown.

```lean
-- Left out here: 1450 repetitive declarations (Config, unit, unitOf, …, green₁).
section
noncomputable section
open QM Numerics Finset Real
lemma bbp (k) : 0<bb k := by unfold bb; /-> ⊢ 0 < 0.4 * 1.5 ^ k -/ positivity
lemma zzp (k) : 0<zz k := exp_pos _
lemma gapos (a k) : 0<ga a k := exp_pos _
def ES (c:ℕ→ℝ) (r:ℝ) := ∑ k∈range 10, c k*exp (-bb k*r)
def dc (c:ℕ→ℝ) (k:ℕ) := -bb k*c k
lemma ESd (c r) : HasDerivAt (ES c) (ES (dc c) r) r := by
  apply HasDerivAt.fun_sum; intro k _
  --> k : ℕ;  a✝ : k ∈ range 10
  --> ⊢ HasDerivAt (fun y => c k * rexp (-bb k * y)) (dc c k * rexp (-bb k * r)) r
  exact ((((hasDerivAt_id' r).const_mul (-bb k)).exp).const_mul (c k)).congr_deriv (by unfold dc; /-> ⊢ c k * (rexp (-bb k * r) * (-bb k * 1)) = -bb k * c k * rexp (-bb k * r) -/ ring)
def ER (c:ℕ→ℝ) (R x:Space) := ES c ‖x-R‖
@[fun_prop] lemma ERt (c R) : Trial (ER c R) := by
  unfold ER ES
  --> ⊢ Trial fun x => ∑ k ∈ range 10, c k * rexp (-bb k * ‖x - R‖)
  apply Trial.sum; intro k _; have := bbp k
  --> k : ℕ;  a✝ : k ∈ range 10;  this : 0 < bb k  ⊢ Trial fun x => c k * rexp (-bb k * ‖x - R‖)
  fun_prop (disch := positivity)
def dir (R:Space) (k:Fin 3) (x:Space) := (x k-R k)/‖x-R‖
lemma nsq (x:Space) : ‖x‖^2=x 0^2+x 1^2+x 2^2 := by simp [EuclideanSpace.norm_sq_eq,Fin.sum_univ_three]
lemma dirsq {R x:Space} (h:x≠R) : dir R 0 x^2+dir R 1 x^2+dir R 2 x^2=1 := by
  have := norm_sub_pos_iff.2 h
  --> this : 0 < ‖x - R‖
  unfold dir; field_simp; /-> ⊢ (x.ofLp 0 - R.ofLp 0) ^ 2 + (x.ofLp 1 - R.ofLp 1) ^ 2 + (x.ofLp 2 - R.ofLp 2) ^ 2 = ‖x - R‖ ^ 2 -/ simp [nsq]
lemma divzero {u} (hu:Test u) (R:Space) {g g':ℝ→ℝ} (hd:∀r,HasDerivAt g (g' r) r)
    (h1:Weight fun x=>g ‖x-R‖/‖x-R‖) (h2:Weight fun x=>g' ‖x-R‖) :
    ∃ F:Space→ℝ, Integrable F ∧ ∫x,F x=0 ∧ ∀x,x≠R→ F x=2*g ‖x-R‖*u x*(∑k,dir R k x*pd (unit k) u x)+(g' ‖x-R‖+2*g ‖x-R‖/‖x-R‖)*u x^2 := by
  have W := WeakDeriv.radial (g:=g) R Set.countable_empty (fun r _=>(hd r).continuousAt.continuousWithinAt) (fun r _ _=>hd r) h1 h2
  --> W : ∀ (k : Fin 3), WeakDeriv (unit k) (fun x => g ‖x - R‖ / ‖x - R‖ * (x - R).ofLp k) fun x => g ‖x - R‖ / ‖x - R‖ + (g' ‖x - R‖ - g ‖x - R‖ / ‖x - R‖) * ((x - R).ofLp k / ‖x - R‖) ^ 2
  have t:Test fun x=>u x*u x := by fun_prop
  have K {v:Space} {f f'} (w:WeakDeriv v f f') : ∃ F:Space→ℝ,Integrable F ∧ ∫x,F x=0 ∧ ∀x,F x=f x*pd v (fun x=>u x*u x) x+f' x*(u x*u x) := by
    have := w.1; have := w.2
    --> this✝ : Weight f;  this : Weight f'
    refine ⟨_,?_,?_,fun _=>rfl⟩
    --> ⊢ Integrable (fun x => f x * pd v (fun x => u x * u x) x + f' x * (u x * u x)) volume
    · fun_prop
    --> ⊢ ∫ (x : Space), f x * pd v (fun x => u x * u x) x + f' x * (u x * u x) = 0
    rw [integral_add (by fun_prop) (by fun_prop),w.3 _ t]; /-> ⊢ (-∫ (x : Space), f' x * (u x * u x)) + ∫ (a : Space), f' a * (u a * u a) = 0 -/ ring
  choose F a b c using fun k=>K (W k)
  --> F : Fin 3 → Space → ℝ;  a : ∀ (k : Fin 3), Integrable (F k) volume
  --> b : ∀ (k : Fin 3), ∫ (x : Space), F k x = 0
  --> c : ∀ (k : Fin 3) (x : Space), F k x = g ‖x - R‖ / ‖x - R‖ * (x - R).ofLp k * pd (unit k) (fun x => u x * u x) x + (g ‖x - R‖ / ‖x - R‖ + (g' ‖x - R‖ - g ‖x - R‖ / ‖x - R‖) * ((x - R).ofLp k / ‖x - R‖) ^ 2) * (u x * u x)
  refine ⟨fun x=>∑k,F k x,integrable_finsetSum _ fun k _=>a k,?_,fun x hx=>?_⟩
  --> ⊢ ∫ (x : Space), (fun x => ∑ k, F k x) x = 0
  · rw [integral_finsetSum _ fun k _=>a k]; /-> ⊢ ∑ i, ∫ (a : Space), F i a ∂volume = 0 -/ simp [b]
  --> x : Space;  hx : x ≠ R  ⊢ (fun x => ∑ k, F k x) x = …
  have d:DifferentiableAt ℝ u x := hu.smooth.differentiable (by simp) x
  have e:=dirsq hx
  --> e : dir R 0 x ^ 2 + dir R 1 x ^ 2 + dir R 2 x ^ 2 = 1
  simp only [c,pd_mul d d,Fin.sum_univ_three,dir,PiLp.sub_apply] at e ⊢
  --> e : ((x.ofLp 0 - R.ofLp 0) / ‖x - R‖) ^ 2 + ((x.ofLp 1 - R.ofLp 1) / ‖x - R‖) ^ 2 + ((x.ofLp 2 - R.ofLp 2) / ‖x - R‖) ^ 2 = 1
  --> ⊢ (long)
  linear_combination (g' ‖x-R‖-g ‖x-R‖/‖x-R‖)*u x^2*e
def gain (a:ℕ) (r:ℝ) := (ES (cj a) r+ES (cc a) r*(zz a*ES (cc a) r+ES (dc (cc a)) r))/r+ES (dc (cj a)) r/2+ES (cc a) r*(ES (dc (dc (cc a))) r/2-zz a^2/8*ES (cc a) r)
def fo (a:ℕ) (R x:Space) := exp (-zz a*‖x-R‖)*ER (cc a) R x
@[fun_prop] lemma fot (a R) : Trial (fo a R) := by
  have:=zzp a; unfold fo; /-> this : 0 < zz a  ⊢ Trial fun x => rexp (-zz a * ‖x - R‖) * ER (cc a) R x -/ fun_prop (disch:=positivity)
lemma atomI {u} (hu:Test u) (a:ℕ) (R:Space) : ∃ F:Space→ℝ,Integrable F ∧ -(gap a*(∫x,fo a R x*u x)^2)≤∫x,F x ∧
    ∀x,x≠R→F x=ER (cc a) R x^2*(gradSq u x/2)-(∑k,ER (cj a) R x*dir R k x*pd (unit k) u x)*u x-gain a ‖x-R‖*u x^2 := by
  obtain ⟨F,i,z,e⟩:=divzero hu R (g:=fun r=>ES (cc a) r*ES (dc (cc a)) r+ES (cj a) r) (fun r=>((ESd (cc a) r).mul (ESd (dc (cc a)) r)).add (ESd (cj a) r))
    (by change Weight fun x=>(ER _ R x*ER _ R x+ER _ R x)/‖x-R‖; /-> ⊢ Weight fun x => (ER (cc a) R x * ER (dc (cc a)) R x + ER (cj a) R x) / ‖x - R‖ -/ fun_prop)
    (by change Weight fun x=>ER _ R x*ER _ R x+ER _ R x*ER _ R x+ER _ R x; /-> ⊢ Weight fun x => ER (dc (cc a)) R x * ER (dc (cc a)) R x + ER (cc a) R x * ER (dc (dc (cc a))) R x + ER (dc (cj a)) R x -/ fun_prop)
  --> F : Space → ℝ;  i : Integrable F volume;  z : ∫ (x : Space), F x = 0
  --> e : ∀ (x : Space), x ≠ R → F x = 2 * (ES (cc a) ‖x - R‖ * ES (dc (cc a)) ‖x - R‖ + ES (cj a) ‖x - R‖) * u x * ∑ k, dir R k x * pd (unit k) u x + (ES (dc (cc a)) ‖x - R‖ * ES (dc (cc a)) ‖x - R‖ + ES (cc a) ‖x - R‖ * ES (dc (dc (cc a))) ‖x - R‖ + ES (dc (cj a)) ‖x - R‖ + 2 * (ES (cc a) ‖x - R‖ * ES (dc (cc a)) ‖x - R‖ + ES (cj a) ‖x - R‖) / ‖x - R‖) * u x ^ 2
  obtain ⟨v,hv⟩:∃v,v=fun x=>ER (cc a) R x*u x:=⟨_,rfl⟩
  have t:Trial v:=by rw [hv]; /-> ⊢ Trial fun x => ER (cc a) R x * u x -/ fun_prop
  have zp:=zzp a
  --> zp : 0 < zz a
  obtain ⟨S,s⟩:=t.exists_approximates
  --> S : ℕ → Space → ℝ;  s : Approximates S v
  have H:=le_of_tendsto_of_tendsto' ((s.value.sq.integral.const_mul (-zz a^2/8)).sub (((s.value.integral_mul (V:=fun x=>exp (-zz a*‖x-R‖)) (by fun_prop (disch:=positivity))).pow 2).const_mul (gap a))) (s.tendsto_form₁ s (v:=fun x=> -zz a/‖x-R‖) (by fun_prop)) (fun n=>hydrogen_gap zp R (s.test n))
  --> H : (-zz a ^ 2 / 8 * ∫ (x : Space), v x ^ 2) - gap a * (∫ (x : Space), rexp (-zz a * ‖x - R‖) * v x) ^ 2 ≤ form₁ (fun x => -zz a / ‖x - R‖) v v
  rw [form₁_self (by fun_prop) t] at H
  --> H : … ≤ (∫ (x : Space), gradSq v x) / 2 + ∫ (x : Space), -zz a / ‖x - R‖ * v x ^ 2
  refine ⟨fun x=>gradSq v x/2+ -zz a/‖x-R‖*v x^2+zz a^2/8*v x^2-F x/2,Integrable.sub (by fun_prop) (i.div_const 2),?_,fun x hx=>?_⟩
  --> ⊢ … ≤ ∫ (x : Space), (fun x => gradSq v x / 2 + -zz a / ‖x - R‖ * v x ^ 2 + zz a ^ 2 / 8 * v x ^ 2 - F x / 2) x
  · rw [integral_sub (by fun_prop) (i.div_const 2),integral_add (by fun_prop) (by fun_prop),integral_add (by fun_prop) (by fun_prop),integral_div,integral_div,integral_const_mul,z]
    --> ⊢ … ≤ (∫ (a : Space), gradSq v a ∂volume) / 2 + ∫ (a_1 : Space), -zz a / ‖a_1 - R‖ * v a_1 ^ 2 ∂volume + zz a ^ 2 / 8 * ∫ (a : Space), v a ^ 2 ∂volume - 0 / 2
    have: ∫x,fo a R x*u x=∫x,exp (-zz a*‖x-R‖)*v x:=by simp only [hv,fo,mul_assoc]
    rw [this]; /-> ⊢ -(gap a * (∫ (x : Space), rexp (-zz a * ‖x - R‖) * v x) ^ 2) ≤ … -/ linarith
  --> x : Space;  hx : x ≠ R
  --> ⊢ (fun x => gradSq v x / 2 + -zz a / ‖x - R‖ * v x ^ 2 + zz a ^ 2 / 8 * v x ^ 2 - F x / 2) x = …
  have d:DifferentiableAt ℝ u x := hu.smooth.differentiable (by simp) x
  have n:DifferentiableAt ℝ (fun x=>‖x-R‖) x:=DifferentiableAt.norm ℝ (by fun_prop) (sub_ne_zero.2 hx)
  have c:DifferentiableAt ℝ (ER (cc a) R) x:=(ESd _ _).differentiableAt.comp x n
  have p (k):pd (unit k) (ER (cc a) R) x=ES (dc (cc a)) ‖x-R‖*dir R k x:=by
    unfold ER dir; /-> ⊢ pd (unit k) (fun x => ES (cc a) ‖x - R‖) x = ES (dc (cc a)) ‖x - R‖ * ((x.ofLp k - R.ofLp k) / ‖x - R‖) -/ rw [pd_comp (ESd _ _) n,pd_norm k hx]
  simp only [hv,e x hx,gradSq,pd_mul c d,p,Fin.sum_univ_three]
  simp only [ER,gain]
  linear_combination ES (dc (cc a)) ‖x-R‖^2*u x^2/2*dirsq hx
def PW (R:Fin 5→Space) (V:Space→ℝ) (e:ℝ) := ∀x,(∀a,x≠R a)→0<1-∑a:Fin 5,ER (cc a) (R a) x^2 ∧
  ∑k,(∑a:Fin 5,ER (cj a) (R a) x*dir (R a) k x)^2≤2*(1-∑a:Fin 5,ER (cc a) (R a) x^2)*(V x+∑a:Fin 5,gain a ‖x-R a‖-e)
lemma onebody {R V e u} (h:PW R V e) (hV:Weight V) (hu:Test u) : e*∫x,u x^2≤form₁ V u u+∑a:Fin 5,gap a*(∫x,fo a (R a) x*u x)^2 := by
  choose F i l q using fun a:Fin 5=>atomI hu a (R a)
  --> F : Fin 5 → Space → ℝ;  i : ∀ (a : Fin 5), Integrable (F a) volume
  --> l : ∀ (a : Fin 5), -(gap ↑a * (∫ (x : Space), fo (↑a) (R a) x * u x) ^ 2) ≤ ∫ (x : Space), F a x
  --> q : ∀ (a : Fin 5) (x : Space), x ≠ R a → F a x = ER (cc ↑a) (R a) x ^ 2 * (gradSq u x / 2) - (∑ k, ER (cj ↑a) (R a) x * dir (R a) k x * pd (unit k) u x) * u x - gain ↑a ‖x - R a‖ * u x ^ 2
  have H:∫x,∑a,F a x≤∫x,gradSq u x/2+V x*u x^2-e*u x^2:=by
    apply integral_mono_ae (integrable_finsetSum _ fun k _=>i k) (by fun_prop)
    --> ⊢ (fun a => ∑ i, F i a) ≤ᵐ[volume] fun x => gradSq u x / 2 + V x * u x ^ 2 - e * u x ^ 2
    filter_upwards [ae_all_iff.2 fun a=>volume.ae_ne (R a)] with x hx
    --> x : Space;  hx : ∀ (i : Fin 5), x ≠ R i  ⊢ ∑ i, F i x ≤ gradSq u x / 2 + V x * u x ^ 2 - e * u x ^ 2
    obtain ⟨w,p⟩:=h x hx
    --> w : 0 < 1 - ∑ a, ER (cc ↑a) (R a) x ^ 2
    --> p : ∑ k, (∑ a, ER (cj ↑a) (R a) x * dir (R a) k x) ^ 2 ≤ 2 * (1 - ∑ a, ER (cc ↑a) (R a) x ^ 2) * (V x + ∑ a, gain ↑a ‖x - R a‖ - e)
    simp only [fun a=>q a x (hx a),sum_sub_distrib,←sum_mul]
    --> ⊢ (∑ i, ER (cc ↑i) (R i) x ^ 2) * (gradSq u x / 2) - (∑ i, ∑ x_1, ER (cj ↑i) (R i) x * dir (R i) x_1 x * pd (unit x_1) u x) * u x - (∑ i, gain ↑i ‖x - R i‖) * u x ^ 2 ≤ …
    rw [sum_comm]; simp only [←sum_mul]
    --> ⊢ … - (∑ x_1, (∑ i, …) * pd (unit x_1) u x) * u x - (∑ i, gain ↑i ‖x - R i‖) * u x ^ 2 ≤ …
    have K (W G:ℝ) (J d:Fin 3→ℝ) (w:0<1-W) (p:∑k,J k^2≤2*(1-W)*(V x+G-e)) : W*((∑k,d k^2)/2)-(∑k,J k*d k)*u x-G*u x^2≤(∑k,d k^2)/2+V x*u x^2-e*u x^2:=by
      have s:0≤∑k,((1-W)*d k+J k*u x)^2:=by positivity
      have t:=mul_le_mul_of_nonneg_right p (sq_nonneg (u x))
      --> t : (∑ k, J k ^ 2) * u x ^ 2 ≤ 2 * (1 - W) * (V x + G - e) * u x ^ 2
      apply le_of_mul_le_mul_left _ w
      --> ⊢ (1 - W) * (… - G * u x ^ 2) ≤ (1 - W) * ((∑ k, d k ^ 2) / 2 + V x * u x ^ 2 - e * u x ^ 2)
      simp only [Fin.sum_univ_three] at s t ⊢; /-> s : 0 ≤ ((1 - W) * d 0 + J 0 * u x) ^ 2 + ((1 - W) * d 1 + J 1 * u x) ^ 2 + ((1 - W) * d 2 + J 2 * u x) ^ 2;  t : (J 0 ^ 2 + J 1 ^ 2 + J 2 ^ 2) * u x ^ 2 ≤ 2 * (1 - W) * (V x + G - e) * u x ^ 2  ⊢ (1 - W) * (W * ((d 0 ^ 2 + d 1 ^ 2 + d 2 ^ 2) / 2) - (J 0 * d 0 + J 1 * d 1 + J 2 * d 2) * u x - G * u x ^ 2) ≤ (1 - W) * ((d 0 ^ 2 + d 1 ^ 2 + d 2 ^ 2) / 2 + V x * u x ^ 2 - e * u x ^ 2) -/ linarith
    exact K _ _ _ _ w p
  rw [integral_finsetSum _ fun k _=>i k,integral_sub (by fun_prop) (by fun_prop),integral_add (by fun_prop) (by fun_prop),integral_div,integral_const_mul] at H
  --> H : ∑ i, ∫ (a : Space), F i a ∂volume ≤ ((∫ (a : Space), gradSq u a) / 2 + ∫ (a : Space), V a * u a ^ 2) - e * ∫ (a : Space), u a ^ 2
  have L:=sum_le_sum fun a (_:a∈univ)=>l a
  --> L : ∑ i, -(gap ↑i * (∫ (x : Space), fo (↑i) (R i) x * u x) ^ 2) ≤ ∑ i, ∫ (x : Space), F i x
  rw [sum_neg_distrib] at L
  --> L : -∑ x, gap ↑x * (∫ (x_1 : Space), fo (↑x) (R x) x_1 * u x_1) ^ 2 ≤ ∑ i, ∫ (x : Space), F i x
  rw [form₁_self hV hu.trial]; /-> ⊢ e * ∫ (x : Space), u x ^ 2 ≤ ((∫ (x : Space), gradSq u x) / 2 + ∫ (x : Space), V x * u x ^ 2) + … -/ linarith
end
end

-- Module G
def G.Facts : Prop :=
  (∀ «a» : ℕ, «a» < (5 : ℕ) → (∀ «b» : ℕ, «b» < (5 : ℕ) → (((«a» = «b») ∧ (((Numerics.«dlo» «a» «b») = (0 : ℝ)) ∧ ((Numerics.«dhi» «a» «b») = (0 : ℝ)))) ∨ (((0 : ℝ) < (Numerics.«dlo» «a» «b»)) ∧ (((Numerics.«dlo» «a» «b») < ((Numerics.«d0» «a» «b») - (0.3 : ℝ))) ∧ (((Numerics.«d0» «a» «b») + (0.3 : ℝ)) < (Numerics.«dhi» «a» «b»))))))) ∧
  True
section
noncomputable section
open QM Numerics Finset Real
def Geo (R:Fin 5→Space) := ∀a b:Fin 5,0 ≤ dlo a b ∧ dlo a b ≤ ‖R a-R b‖ ∧ ‖R a-R b‖ ≤ dhi a b ∧ (a≠b→0<dlo a b)
lemma geo (h:G.Facts) {R:Fin 5→Space} (r:∀a,‖R a-sites a‖ ≤ 0.15) : Geo R := by
  intro a b
  --> a b : Fin 5
  --> ⊢ 0 ≤ dlo ↑a ↑b ∧ dlo ↑a ↑b ≤ ‖R a - R b‖ ∧ ‖R a - R b‖ ≤ dhi ↑a ↑b ∧ (a ≠ b → 0 < dlo ↑a ↑b)
  rcases h.1 a (by simp) b (by simp) with ⟨e,p,q⟩|⟨e,p,q⟩
  --> e : ↑a = ↑b;  p : dlo ↑a ↑b = 0;  q : dhi ↑a ↑b = 0
  · obtain rfl:=Fin.ext e; /-> e : ↑a = ↑a;  p : dlo ↑a ↑a = 0;  q : dhi ↑a ↑a = 0  ⊢ 0 ≤ dlo ↑a ↑a ∧ dlo ↑a ↑a ≤ ‖R a - R a‖ ∧ ‖R a - R a‖ ≤ dhi ↑a ↑a ∧ (a ≠ a → 0 < dlo ↑a ↑a) -/ simp [p,q]
  --> e : 0 < dlo ↑a ↑b;  p : dlo ↑a ↑b < d0 ↑a ↑b - 0.3;  q : d0 ↑a ↑b + 0.3 < dhi ↑a ↑b
  have s (a:Fin 5) (k:Fin 3):sites a k=XX a k:=by fin_cases a <;> fin_cases k <;> simp [sites,XX]
  have d:d0 a b=‖sites a-sites b‖:=by simp [d0,EuclideanSpace.norm_eq,sum_range,s]
  have t:=abs_norm_sub_norm_le (R a-R b) (sites a-sites b)
  --> t : |‖R a - R b‖ - ‖sites a - sites b‖| ≤ ‖R a - R b - (sites a - sites b)‖
  rw [sub_sub_sub_comm] at t
  --> t : |‖R a - R b‖ - ‖sites a - sites b‖| ≤ ‖R a - sites a - (R b - sites b)‖
  have t:=abs_le.1 (t.trans (norm_sub_le _ _))
  --> t : -(‖R a - sites a‖ + ‖R b - sites b‖) ≤ ‖R a - R b‖ - ‖sites a - sites b‖ ∧ ‖R a - R b‖ - ‖sites a - sites b‖ ≤ ‖R a - sites a‖ + ‖R b - sites b‖
  have:=r a; have:=r b
  --> this✝ : ‖R a - sites a‖ ≤ 0.15;  this : ‖R b - sites b‖ ≤ 0.15
  refine ⟨?_,?_,?_,fun _=>?_⟩ <;> linarith [t.1,t.2]
lemma sfe (m r) : sfn m r=softCoulomb m r:=by
  unfold sfn; split_ifs with h
  · rw [softCoulomb_eq_erf _ (by linarith)]
  · rw [softCoulomb_eq_boys]
lemma softa {m l r:ℝ} (hm:0 ≤ m) (hl:0 ≤ l) (h:l ≤ r) : softCoulomb m r ≤ softCoulomb m l:=by
  unfold softCoulomb
  refine mul_le_mul_of_nonneg_left (intervalIntegral.integral_mono hm (Continuous.intervalIntegrable (by fun_prop) _ _) (Continuous.intervalIntegrable (by fun_prop) _ _) fun t=>?_) (by positivity)
  simp only [neg_mul]; gcongr
lemma minm (c:ℝ) {a x b:ℝ} (h:x ≤ a) (k:b ≤ x) : min (c*a) (c*b) ≤ c*x:=by
  rcases le_total 0 c with p|p
  · exact min_le_of_right_le (by nlinarith)
  · exact min_le_of_left_le (by nlinarith)
lemma ming (c b:ℝ) {l r h:ℝ} (z:0 ≤ l) (p:l ≤ r) (q:r ≤ h) : min (c*exp (b*l^2)) (c*exp (b*h^2)) ≤ c*exp (b*r^2):=by
  have:l^2 ≤ r^2:=by nlinarith
  have:r^2 ≤ h^2:=by nlinarith
  rcases le_total 0 b with p|p
  --> p : 0 ≤ b
  · rw [min_comm]; /-> ⊢ min (c * rexp (b * h ^ 2)) (c * rexp (b * l ^ 2)) ≤ c * rexp (b * r ^ 2) -/ apply minm <;> apply exp_le_exp.2 <;> nlinarith
  --> p : b ≤ 0
  · apply minm <;> apply exp_le_exp.2 <;> nlinarith
lemma cover (g:ℕ→ℝ) {r} (h:g 0 ≤ r) (n:ℕ) (k:r ≤ g (n+1)) : ∃i<n+1,g i ≤ r ∧ r ≤ g (i+1):=by
  induction n with
  | zero=>exact ⟨0,by simp,h,k⟩
  | succ n ih=>
    rcases le_total r (g (n+1)) with p|p
    · obtain ⟨i,a,b⟩:=ih p; exact ⟨i,by omega,b⟩
    · exact ⟨n+1,by omega,p,k⟩
lemma coverU {l r h:ℝ} (z:0 ≤ l) (p:l ≤ r) (q:r ≤ h) (n:ℕ) (hn:n≠0) : ∃i<n,0 ≤ ug l h n i ∧ ug l h n i ≤ r ∧ r ≤ ug l h n (i+1):=by
  obtain ⟨n,rfl⟩:=Nat.exists_eq_add_one_of_ne_zero hn
  --> hn : n + 1 ≠ 0
  --> ⊢ ∃ i < n + 1, 0 ≤ ug l h (n + 1) i ∧ ug l h (n + 1) i ≤ r ∧ r ≤ ug l h (n + 1) (i + 1)
  obtain ⟨i,a,b⟩:=cover (ug l h (n+1)) (r:=r) (by simpa [ug]) n (by unfold ug; rw [div_self (by positivity)]; /-> ⊢ r ≤ l + (h - l) * 1 -/ linarith)
  --> i : ℕ;  a : i < n + 1;  b : ug l h (n + 1) i ≤ r ∧ r ≤ ug l h (n + 1) (i + 1)
  have:0 ≤ h-l:=by linarith
  exact ⟨i,a,by unfold ug; positivity,b⟩
def pot (a:ℕ) (r:ℝ) := (∑k∈range 8,cq a k*softCoulomb (1/√(ww+vv k)) r)-ZZ a/r
def go (a:ℕ) (R x:Space) := ∑k∈range 4,cg a k*exp (-ga a k*‖x-R‖^2)
@[fun_prop] lemma got (a R) : Trial (go a R):=by
  unfold go; apply Trial.sum; intro k _
  --> k : ℕ;  a✝ : k ∈ range 4  ⊢ Trial fun x => cg a k * rexp (-ga a k * ‖x - R‖ ^ 2)
  have:0<ga a k:=exp_pos _
  fun_prop (disch:=positivity)
lemma gov {a b:ℝ} (h:0<a+b) (A B:Space) : ∫x,exp (-a*‖x-A‖^2)*exp (-b*‖x-B‖^2)=√(π/(a+b))^3*exp (-(a*b/(a+b))*‖A-B‖^2) := …  -- left out, as it's much like another proof
end
end

-- Module B
def B.Facts : Prop :=
  (∀ «i» : ℕ, «i» < (400000 : ℕ) → (((0 : ℝ) < ((1 : ℝ) - (Numerics.erf (Numerics.«mu» * (Numerics.«ug» (0 : ℝ) (10 : ℝ) (400000 : ℕ) («i» + (1 : ℕ))))))) ∧ ((Numerics.«ug» (0 : ℝ) (10 : ℝ) (400000 : ℕ) («i» + (1 : ℕ))) < ((Numerics.«mcell» (Numerics.«ug» (0 : ℝ) (10 : ℝ) … (the rest restates the numerics in Lean)
section
noncomputable section
open QM Numerics Finset Real
def MM (r:ℝ) := ∑k∈range 14,mc k*exp (mb k*r^2)
def WW (r:ℝ) := 1/r-softCoulomb mu r
lemma MW (h:B.Facts) {r} (p:0<r) : 1 ≤ MM r*WW r:=by
  obtain ⟨h1,h2,h3,-⟩:=h
  --> h1 : ∀ i < 400000, 0 < 1 - erf (mu * ug 0 10 400000 (i + 1)) ∧ ug 0 10 400000 (i + 1) < mcell (ug 0 10 400000 i) (ug 0 10 400000 (i + 1)) * (1 - erf (mu * ug 0 10 400000 (i + 1)))
  --> h2 : ∀ k < 14, mb k < nu ^ 2 ∨ 0 ≤ mc k
  --> h3 : 1 < (∑ k ∈ range 14, if mb k < nu ^ 2 then min 0 (mc k * rexp ((mb k - nu ^ 2) * 100)) else mc k * rexp ((mb k - nu ^ 2) * 100)) * (2 / √π * 1e-2)
  rcases le_total r 10 with q|q
  --> q : r ≤ 10
  · obtain ⟨i,hi,z,l,u⟩:=coverU le_rfl p.le q 400000 (by simp)
    --> i : ℕ;  hi : i < 400000;  z : 0 ≤ ug 0 10 400000 i;  l : ug 0 10 400000 i ≤ r
    --> u : r ≤ ug 0 10 400000 (i + 1)
    obtain ⟨a,b⟩:=h1 i (by simpa using hi)
    --> a : 0 < 1 - erf (mu * ug 0 10 400000 (i + 1))
    --> b : ug 0 10 400000 (i + 1) < mcell (ug 0 10 400000 i) (ug 0 10 400000 (i + 1)) * (1 - erf (mu * ug 0 10 400000 (i + 1)))
    generalize ug 0 10 400000 (i+1)=H at *
    --> H : ℝ;  u : r ≤ H;  a : 0 < 1 - erf (mu * H);  b : H < mcell (ug 0 10 400000 i) H * (1 - erf (mu * H))
    generalize ug 0 10 400000 i=L at *
    --> L : ℝ;  z : 0 ≤ L;  l : L ≤ r;  b : H < mcell L H * (1 - erf (mu * H))
    have m:mcell L H ≤ MM r:=sum_le_sum fun k _=>ming _ _ z l u
    have e:=softCoulomb_mono 1 (mul_le_mul_of_nonneg_left u (show 0 ≤ mu by unfold mu; /-> ⊢ 0 ≤ 1 / √(ww + ww) -/ positivity))
    --> e : (fun x => softCoulomb x 1) (mu * r) ≤ (fun x => softCoulomb x 1) (mu * H)
    simp only [softCoulomb_eq_erf _ one_ne_zero,mul_one,div_one] at e
    --> e : erf (mu * r) ≤ erf (mu * H)
    have:0 < mcell L H:=by by_contra! c; /-> c : mcell L H ≤ 0  ⊢ False -/ nlinarith
    rw [WW,softCoulomb_eq_erf _ p.ne',←sub_div,←mul_div_assoc,le_div_iff₀ p]; /-> ⊢ 1 * r ≤ MM r * (1 - erf (mu * r)) -/ nlinarith
  --> q : 10 ≤ r
  have w:2/√π*(0.01*exp (-nu^2*r^2)) ≤ WW r:=by
    have s:=softCoulomb_le nu p
    --> s : softCoulomb nu r ≤ 1 / r
    have I (a b):IntervalIntegrable (fun t:ℝ=>exp (-t^2*r^2)) volume a b:=Continuous.intervalIntegrable (by fun_prop) _ _
    have t:=intervalIntegral.integral_mono_on (f:=fun _=>exp (-nu^2*r^2)) (show mu ≤ nu by unfold nu; linarith) intervalIntegrable_const (I _ _) (fun t ht=>by
      --> t : ℝ;  ht : t ∈ Set.Icc mu nu  ⊢ rexp (-nu ^ 2 * r ^ 2) ≤ rexp (-t ^ 2 * r ^ 2)
      have:0 ≤ t:=le_trans (by unfold mu; positivity) ht.1
      simp only [neg_mul]; gcongr; /-> ⊢ t ≤ nu -/ exact ht.2)
    --> t : ∫ (u : ℝ) in mu..nu, rexp (-nu ^ 2 * r ^ 2) ≤ ∫ (u : ℝ) in mu..nu, rexp (-u ^ 2 * r ^ 2)
    rw [intervalIntegral.integral_const,show nu-mu=0.01 by simp [nu],←intervalIntegral.integral_interval_sub_left (I 0 _) (I 0 _),smul_eq_mul] at t
    --> t : 1e-2 * rexp (-nu ^ 2 * r ^ 2) ≤ (∫ (x : ℝ) in 0..nu, rexp (-x ^ 2 * r ^ 2)) - ∫ (x : ℝ) in 0..mu, rexp (-x ^ 2 * r ^ 2)
    have:=mul_le_mul_of_nonneg_left t (show 0 ≤ 2/√π by positivity)
    --> this : 2 / √π * (1e-2 * rexp (-nu ^ 2 * r ^ 2)) ≤ 2 / √π * ((∫ (x : ℝ) in 0..nu, rexp (-x ^ 2 * r ^ 2)) - ∫ (x : ℝ) in 0..mu, rexp (-x ^ 2 * r ^ 2))
    unfold WW softCoulomb at *; /-> s : 2 / √π * ∫ (t : ℝ) in 0..nu, rexp (-t ^ 2 * r ^ 2) ≤ 1 / r  ⊢ 2 / √π * (1e-2 * rexp (-nu ^ 2 * r ^ 2)) ≤ 1 / r - 2 / √π * ∫ (t : ℝ) in 0..mu, rexp (-t ^ 2 * r ^ 2) -/ linarith
  have m:1<(MM r*exp (-nu^2*r^2))*(2/√π*0.01):=by
    refine h3.trans_le (mul_le_mul_of_nonneg_right ?_ (by positivity))
    --> ⊢ (∑ k ∈ range 14, if mb k < nu ^ 2 then min 0 (mc k * rexp ((mb k - nu ^ 2) * 100)) else mc k * rexp ((mb k - nu ^ 2) * 100)) ≤ MM r * rexp (-nu ^ 2 * r ^ 2)
    rw [MM,sum_mul]; refine sum_le_sum fun k hk=>?_
    --> k : ℕ;  hk : k ∈ range 14
    --> ⊢ (if mb k < nu ^ 2 then … else mc k * rexp ((mb k - nu ^ 2) * 100)) ≤ mc k * rexp (mb k * r ^ 2) * rexp (-nu ^ 2 * r ^ 2)
    rw [mul_assoc,←exp_add,←add_mul,←sub_eq_add_neg]
    --> ⊢ … ≤ mc k * rexp ((mb k - nu ^ 2) * r ^ 2)
    have:100 ≤ r^2:=by nlinarith
    split_ifs with c
    --> c : mb k < nu ^ 2
    --> ⊢ min 0 (mc k * rexp ((mb k - nu ^ 2) * 100)) ≤ mc k * rexp ((mb k - nu ^ 2) * r ^ 2)
    · have:=minm (mc k) (exp_le_exp.2 (mul_le_mul_of_nonpos_left this (sub_neg.2 c).le)) (exp_pos _).le
      --> this : min (mc k * rexp ((mb k - nu ^ 2) * 100)) (mc k * 0) ≤ mc k * rexp ((mb k - nu ^ 2) * r ^ 2)
      rwa [mul_zero,min_comm] at this
    --> c : ¬mb k < nu ^ 2  ⊢ mc k * rexp ((mb k - nu ^ 2) * 100) ≤ mc k * rexp ((mb k - nu ^ 2) * r ^ 2)
    · exact mul_le_mul_of_nonneg_left (exp_le_exp.2 (by nlinarith)) ((h2 k (by simpa using hk)).resolve_left c)
  have z:0 ≤ MM r:=by
    have:0<exp (-nu^2*r^2)*(2/√π*0.01):=by positivity
    by_contra! c; /-> c : MM r < 0  ⊢ False -/ linarith [mul_neg_of_neg_of_pos c this]
  linarith [mul_le_mul_of_nonneg_left w z]
def HI {X} [MeasureSpace X] (f:X→ℝ) (v:ℝ) := Integrable f ∧ ∫x,f x=v
section
variable {X ι:Type} [MeasureSpace X] {f g:X→ℝ} {v w:ℝ}
lemma HI.mul (h:HI f v) (c:ℝ) : HI (fun x=>c*f x) (c*v):=⟨h.1.const_mul c,by rw [integral_const_mul,h.2]⟩
lemma HI.cg (h:HI f v) (a:∀x,f x=g x) (b:v=w) : HI g w:=by rwa [←funext a,←b]
lemma HI.sum {f:ι→X→ℝ} {v:ι→ℝ} (s:Finset ι) (h:∀i∈s,HI (f i) (v i)) : HI (fun x=>∑i∈s,f i x) (∑i∈s,v i) := …  -- left out, as it's much like another proof
end
lemma g2 {p q b:ℝ} (hp:0<p) (hq:0<q) (p2:2*b<p) (q2:2*b<q) (P Q:Space) :
    HI (fun y:Config 2=>exp (-p*‖y 0-P‖^2)*(exp (-q*‖y 1-Q‖^2)*exp (- -b*‖y 1-y 0‖^2))) (xc p q b*exp (-(p*(q* -b/(q+ -b))/(p+q* -b/(q+ -b)))*‖P-Q‖^2)):=by
  have a:0<q+ -b:=by linarith
  have c:0<p+q* -b/(q+ -b):=by rw [add_div' _ _ _ a.ne']; /-> ⊢ 0 < (p * (q + -b) + q * -b) / (q + -b) -/ exact div_pos (by nlinarith) a
  let F (y:Space×Space):=exp (-p*‖y.1-P‖^2)*(exp (-q*‖y.2-Q‖^2)*exp (- -b*‖y.2-y.1‖^2))
  have e:∫x,∫y,F (x,y)=xc p q b*exp (-(p*(q* -b/(q+ -b))/(p+q* -b/(q+ -b)))*‖P-Q‖^2):=by
    simp only [F,integral_const_mul,gov a,norm_sub_rev Q,mul_left_comm (rexp _) (√_^3),gov c,xc]; /-> ⊢ √(π / (q + -b)) ^ 3 * (√(π / (p + q * -b / (q + -b))) ^ 3 * …) = √(π / (q + -b)) ^ 3 * √(π / (p + q * -b / (q + -b))) ^ 3 * rexp (-(p * (q * -b / (q + -b)) / (p + q * -b / (q + -b))) * ‖P - Q‖ ^ 2) -/ ring
  have i:Integrable F (volume.prod volume):=by
    rw [integrable_prod_iff (Continuous.aestronglyMeasurable (by unfold F; /-> ⊢ Continuous fun y => rexp (-p * ‖y.1 - P‖ ^ 2) * (rexp (-q * ‖y.2 - Q‖ ^ 2) * rexp (- -b * ‖y.2 - y.1‖ ^ 2)) -/ fun_prop))]
    --> ⊢ (∀ᵐ (x : Space), Integrable (fun y => F (x, y)) volume) ∧ Integrable (fun x => ∫ (y : Space), ‖F (x, y)‖) volume
    refine ⟨.of_forall fun x=>.of_integral_ne_zero ?_,.of_integral_ne_zero ?_⟩
    --> x : Space  ⊢ ∫ (a : Space), F (x, a) ≠ 0
    · simp only [F,integral_const_mul,gov a]; /-> ⊢ rexp (-p * ‖x - P‖ ^ 2) * (√(π / (q + -b)) ^ 3 * rexp (-(q * -b / (q + -b)) * ‖Q - x‖ ^ 2)) ≠ 0 -/ positivity
    --> ⊢ ∫ (a : Space) (y : Space), ‖F (a, y)‖ ≠ 0
    have n (y):‖F y‖=F y:=norm_of_nonneg (by unfold F; /-> y : Space × Space  ⊢ 0 ≤ rexp (-p * ‖y.1 - P‖ ^ 2) * (rexp (-q * ‖y.2 - Q‖ ^ 2) * rexp (- -b * ‖y.2 - y.1‖ ^ 2)) -/ positivity)
    simp only [n]; rw [e,xc]; /-> ⊢ √(π / (q + -b)) ^ 3 * √(π / (p + q * -b / (q + -b))) ^ 3 * rexp (-(p * (q * -b / (q + -b)) / (p + q * -b / (q + -b))) * ‖P - Q‖ ^ 2) ≠ 0 -/ positivity
  have m:=volume_preserving_finTwoArrow Space
  --> m : MeasurePreserving (⇑MeasurableEquiv.finTwoArrow) volume volume
  exact ⟨m.integrable_comp_of_integrable i,(m.integral_comp' F).trans ((integral_prod F i).trans e)⟩
lemma g4 {a c e f b:ℝ} (ha:0<a) (hc:0<c) (he:0<e) (hf:0<f) (_:b<a) (_:b<c) (_:b<e) (_:b<f) (A B:Space) :
    HI (fun y:Config 2=>exp (b*‖y 0-y 1‖^2)*exp (-a*‖y 0-A‖^2)*exp (-c*‖y 0-B‖^2)*exp (-e*‖y 1-A‖^2)*exp (-f*‖y 1-B‖^2)) (xc (a+c) (e+f) b*exp (xg a c e f b*‖A-B‖^2)):=by
  have K {a c:ℝ} (h:0<a+c) (x:Space): (a+c)*‖x-(A-(c/(a+c))•(A-B))‖^2+a*c/(a+c)*‖A-B‖^2=a*‖x-A‖^2+c*‖x-B‖^2:=by
    simp [EuclideanSpace.norm_sq_eq,Fin.sum_univ_three]; field_simp; ring
  refine ((g2 (b:=b) (add_pos ha hc) (add_pos he hf) (by linarith) (by linarith) (A-(c/(a+c))•(A-B)) (A-(f/(e+f))•(A-B))).mul (exp (-(a*c/(a+c)+e*f/(e+f))*‖A-B‖^2))).cg (fun y=>?_) ?_
  --> y : Config 2
  --> ⊢ rexp (-(a * c / (a + c) + e * f / (e + f)) * ‖A - B‖ ^ 2) * (rexp (-(a + c) * ‖y 0 - (A - (c / (a + c)) • (A - B))‖ ^ 2) * (rexp (-(e + f) * ‖y 1 - (A - (f / (e + f)) • (A - B))‖ ^ 2) * rexp (- -b * ‖y 1 - y 0‖ ^ 2))) = …
  · simp only [←exp_add,norm_sub_rev (y 1) (y 0)]; congr 1; /-> ⊢ … * ‖A - B‖ ^ 2 + (-(a + c) * … + (-(e + f) * … + - -b * ‖y 0 - y 1‖ ^ 2)) = b * ‖y 0 - y 1‖ ^ 2 + -a * ‖y 0 - A‖ ^ 2 + -c * ‖y 0 - B‖ ^ 2 + -e * ‖y 1 - A‖ ^ 2 + -f * ‖y 1 - B‖ ^ 2 -/ linarith [K (add_pos ha hc) (y 0),K (add_pos he hf) (y 1)]
  --> ⊢ rexp (-(a * c / (a + c) + e * f / (e + f)) * ‖A - B‖ ^ 2) * (xc (a + c) (e + f) b * rexp (-((a + c) * ((e + f) * -b / (e + f + -b)) / (a + c + (e + f) * -b / (e + f + -b))) * ‖A - (c / (a + c)) • (A - B) - (A - (f / (e + f)) • (A - B))‖ ^ 2)) = xc (a + c) (e + f) b * rexp (xg a c e f b * ‖A - B‖ ^ 2)
  rw [mul_left_comm,←exp_add,sub_sub_sub_cancel_left,←sub_smul,norm_smul,mul_pow,norm_eq_abs,sq_abs]; congr 2; simp only [xg]; /-> ⊢ … * ‖A - B‖ ^ 2 + … * ((f / (e + f) - c / (a + c)) ^ 2 * ‖A - B‖ ^ 2) = (-(a * c / (a + c) + e * f / (e + f)) - (a + c) * ((e + f) * -b / (e + f + -b)) / (a + c + (e + f) * -b / (e + f + -b)) * (c / (a + c) - f / (e + f)) ^ 2) * ‖A - B‖ ^ 2 -/ ring
def gg (a:ℕ) (R:Space) (y:Config 2) := go a R (y 0)*go a R (y 1)
@[fun_prop] lemma ggt (a R) : Trial (gg a R):=by have:=got a R; unfold gg; /-> this : Trial (go a R)  ⊢ Trial fun y => go a R (y 0) * go a R (y 1) -/ fun_prop
lemma crossI (h:B.Facts) {R} (g:Geo R) (a b:Fin 5) : ∃v,HI (fun y:Config 2=>MM ‖y 0-y 1‖*gg a (R a) y*gg b (R b) y) v ∧ |v| ≤ xb a b:=by
  obtain ⟨-,-,-,h,k,-⟩:=h
  --> h : ∀ m < 14, ∀ a < 5, ∀ i < 4, mb m < ga a i
  --> k : ∀ a < 5, ∀ b < 5, ∀ n < 200, -xb a b < xlow 1 a b n ∧ -xb a b < xlow (-1) a b n
  have p (a k):0<ga a k:=exp_pos _
  have t {m i} (x:m∈range 14) (a:Fin 5) (y:i∈range 4):=h m (by simpa using x) a (by simp) i (by simpa using y)
  --> t : ∀ {m i : ℕ}, m ∈ range 14 → ∀ (a : Fin 5), i ∈ range 4 → mb m < ga (↑a) i
  let v:=∑m∈range 14,∑i∈range 4,∑j∈range 4,∑k∈range 4,∑l∈range 4,XC a b m i j k l*exp (XG a b m i j k l*‖R a-R b‖^2)
  refine ⟨v,?_,?_⟩
  --> ⊢ HI (fun y => MM ‖y 0 - y 1‖ * gg (↑a) (R a) y * gg (↑b) (R b) y) v
  · refine (HI.sum (range 14) fun m hm=>HI.sum (range 4) fun i hi=>HI.sum (range 4) fun j hj=>HI.sum (range 4) fun k hk=>HI.sum (range 4) fun l hl=>(g4 (p a i) (p b j) (p a k) (p b l) (t hm a hi) (t hm b hj) (t hm a hk) (t hm b hl) (R a) (R b)).mul (mc m*cg a i*cg b j*cg a k*cg b l)).cg (fun y=>?_) (by simp only [v,XC,XG,mul_assoc])
    --> y : Config 2
    --> ⊢ ∑ i ∈ range 14, ∑ i_1 ∈ range 4, ∑ i_2 ∈ range 4, ∑ i_3 ∈ range 4, ∑ i_4 ∈ range 4, mc i * cg (↑a) i_1 * cg (↑b) i_2 * cg (↑a) i_3 * cg (↑b) i_4 * (rexp (mb i * ‖y 0 - y 1‖ ^ 2) * rexp (-ga (↑a) i_1 * ‖y 0 - R a‖ ^ 2) * rexp (-ga (↑b) i_2 * ‖y 0 - R b‖ ^ 2) * rexp (-ga (↑a) i_3 * ‖y 1 - R a‖ ^ 2) * rexp (-ga (↑b) i_4 * ‖y 1 - R b‖ ^ 2)) = …
    trans go b (R b) (y 1)*(go a (R a) (y 1)*(go b (R b) (y 0)*(go a (R a) (y 0)*MM ‖y 0-y 1‖)))
    swap
    --> ⊢ go (↑b) (R b) (y 1) * (go (↑a) (R a) (y 1) * (go (↑b) (R b) (y 0) * (go (↑a) (R a) (y 0) * MM ‖y 0 - y 1‖))) = …
    · unfold gg; /-> ⊢ … = MM ‖y 0 - y 1‖ * (go (↑a) (R a) (y 0) * go (↑a) (R a) (y 1)) * (go (↑b) (R b) (y 0) * go (↑b) (R b) (y 1)) -/ ring
    --> ⊢ … = go (↑b) (R b) (y 1) * (go (↑a) (R a) (y 1) * (go (↑b) (R b) (y 0) * (go (↑a) (R a) (y 0) * MM ‖y 0 - y 1‖)))
    simp only [←mul_assoc]
    rw [MM,mul_sum]; refine sum_congr rfl fun m _=>?_
    --> m : ℕ;  x✝ : m ∈ range 14  ⊢ (long)
    rw [go.eq_1 a _ (y 0),mul_sum,sum_mul]; refine sum_congr rfl fun m _=>?_
    --> x✝¹ : m✝ ∈ range 14;  x✝ : m ∈ range 4  ⊢ (long)
    rw [go.eq_1 b _ (y 0),mul_sum]; simp only [sum_mul]; refine sum_congr rfl fun m _=>?_
    --> x✝² : m✝¹ ∈ range 14;  x✝¹ : m✝ ∈ range 4  ⊢ (long)
    rw [go.eq_1 a _ (y 1),mul_sum]; simp only [sum_mul]; refine sum_congr rfl fun m _=>?_
    --> x✝³ : m✝² ∈ range 14;  x✝² : m✝¹ ∈ range 4  ⊢ (long)
    simp only [go,sum_mul]; exact sum_congr rfl fun m _=>by ring
  --> ⊢ |v| ≤ xb ↑a ↑b
  obtain ⟨z,l,u,-⟩:=g a b
  --> z : 0 ≤ dlo ↑a ↑b;  l : dlo ↑a ↑b ≤ ‖R a - R b‖;  u : ‖R a - R b‖ ≤ dhi ↑a ↑b
  obtain ⟨n,hn,z,l,u⟩:=coverU z l u 200 (by simp)
  --> n : ℕ;  hn : n < 200;  z : 0 ≤ ug (dlo ↑a ↑b) (dhi ↑a ↑b) 200 n
  --> l : ug (dlo ↑a ↑b) (dhi ↑a ↑b) 200 n ≤ ‖R a - R b‖
  --> u : ‖R a - R b‖ ≤ ug (dlo ↑a ↑b) (dhi ↑a ↑b) 200 (n + 1)
  have H (s):xlow s a b n ≤ s*v:=by
    simp only [xlow,v,mul_sum,←mul_assoc]
    iterate 5 refine sum_le_sum fun _ _=>?_
    --> x✝⁸ : x✝⁹ ∈ range 14;  x✝⁶ : x✝⁷ ∈ range 4;  x✝⁴ : x✝⁵ ∈ range 4;  x✝² : x✝³ ∈ range 4
    --> x✝ : x✝¹ ∈ range 4
    --> ⊢ min (s * XC (↑a) (↑b) x✝⁹ x✝⁷ x✝⁵ x✝³ x✝¹ * rexp (XG (↑a) (↑b) x✝⁹ x✝⁷ x✝⁵ x✝³ x✝¹ * ug (dlo ↑a ↑b) (dhi ↑a ↑b) 200 n ^ 2)) (s * XC (↑a) (↑b) x✝⁹ x✝⁷ x✝⁵ x✝³ x✝¹ * rexp (XG (↑a) (↑b) x✝⁹ x✝⁷ x✝⁵ x✝³ x✝¹ * ug (dlo ↑a ↑b) (dhi ↑a ↑b) 200 (n + 1) ^ 2)) ≤ s * XC (↑a) (↑b) x✝⁹ x✝⁷ x✝⁵ x✝³ x✝¹ * rexp (XG (↑a) (↑b) x✝⁹ x✝⁷ x✝⁵ x✝³ x✝¹ * ‖R a - R b‖ ^ 2)
    exact ming _ _ z l u
  obtain ⟨x,y⟩:=k a (by simp) b (by simp) n (by simpa using hn)
  --> x : -xb ↑a ↑b < xlow 1 (↑a) (↑b) n;  y : -xb ↑a ↑b < xlow (-1) (↑a) (↑b) n
  rw [abs_le]; /-> ⊢ -xb ↑a ↑b ≤ v ∧ v ≤ xb ↑a ↑b -/ constructor <;> linarith [H 1,H (-1)]
@[fun_prop] lemma WWw {n} (i j:Fin n) : Weight fun y:Config n=>WW ‖y i-y j‖:=
  Weight.sub (by fun_prop) (slow_softCoulomb _ (by fun_prop)).weight
lemma baz (h:B.Facts) {R} (g:Geo R) {u:Config 2→ℝ} (hu:Test u) : ∑a:Fin 5,UU a*(∫y,gg a (R a) y*u y)^2 ≤ ∫y,WW ‖y 0-y 1‖*u y^2:=by
  choose v I b using crossI h g
  --> v : Fin 5 → Fin 5 → ℝ
  --> I : ∀ (a b : Fin 5), HI (fun y => MM ‖y 0 - y 1‖ * gg (↑a) (R a) y * gg (↑b) (R b) y) (v a b)
  --> b : ∀ (a b : Fin 5), |v a b| ≤ xb ↑a ↑b
  obtain ⟨o,ho⟩:∃o:Fin 5→ℝ,∀a:Fin 5,∫y,gg a (R a) y*u y=o a:=⟨_,fun _=>rfl⟩
  let c (a:Fin 5):=UU a*o a
  have A:=(HI.sum univ fun (a:Fin 5) _=>HI.mul ⟨by fun_prop,ho a⟩ (c a)).mul 2
  --> A : HI (fun x => 2 * ∑ i, c i * (gg (↑i) (R i) x * u x)) (2 * ∑ i, c i * o i)
  have B:=(HI.sum univ fun a _=>HI.sum univ fun b _=>(I a b).mul (c a*c b)).cg (g:=fun y=>MM ‖y 0-y 1‖*(∑a,c a*gg a (R a) y)^2) (fun y=>by simp only [Fin.sum_univ_five]; ring) rfl
  --> B : HI (fun y => MM ‖y 0 - y 1‖ * (∑ a, c a * gg (↑a) (R a) y) ^ 2) (∑ i, ∑ i_1, c i * c i_1 * v i i_1)
  have w:=WWw (0:Fin 2) 1
  --> w : Weight fun y => WW ‖y 0 - y 1‖
  have H:=integral_mono_ae (A.1.sub B.1) (g:=fun y=>WW ‖y 0-y 1‖*u y^2) (by fun_prop) (by
    --> ⊢ ((fun x => 2 * ∑ i, c i * (gg (↑i) (R i) x * u x)) - fun y => MM ‖y 0 - y 1‖ * (∑ a, c a * gg (↑a) (R a) y) ^ 2) ≤ᵐ[volume] fun y => WW ‖y 0 - y 1‖ * u y ^ 2
    filter_upwards [ae_distinct] with y hy
    --> y : Config 2;  hy : ∀ (i j : Fin 2), i ≠ j → y i ≠ y j  ⊢ … y ≤ WW ‖y 0 - y 1‖ * u y ^ 2
    have p:=norm_sub_pos_iff.2 (hy 0 1 (by simp))
    --> p : 0 < ‖y 0 - y 1‖
    have m:=MW h p
    --> m : 1 ≤ MM ‖y 0 - y 1‖ * WW ‖y 0 - y 1‖
    have z:0 ≤ WW ‖y 0-y 1‖:=sub_nonneg.2 (softCoulomb_le _ p)
    have z:=z.lt_of_ne (fun e=>by rw [←e] at m; /-> m : 1 ≤ MM ‖y 0 - y 1‖ * 0;  e : 0 = WW ‖y 0 - y 1‖  ⊢ False -/ linarith)
    --> z : 0 < WW ‖y 0 - y 1‖
    simp only [Pi.sub_apply,←mul_assoc,←sum_mul]
    --> ⊢ (2 * ∑ i, c i * gg (↑i) (R i) y) * u y - … ≤ WW ‖y 0 - y 1‖ * u y ^ 2
    generalize ∑a,c a*gg a (R a) y=G
    --> G : ℝ  ⊢ 2 * G * u y - MM ‖y 0 - y 1‖ * G ^ 2 ≤ WW ‖y 0 - y 1‖ * u y ^ 2
    apply le_of_mul_le_mul_left _ z
    --> ⊢ WW ‖y 0 - y 1‖ * (2 * G * u y - MM ‖y 0 - y 1‖ * G ^ 2) ≤ WW ‖y 0 - y 1‖ * (WW ‖y 0 - y 1‖ * u y ^ 2)
    linarith [sq_nonneg (WW ‖y 0-y 1‖*u y-G),mul_le_mul_of_nonneg_left m (sq_nonneg G)])
  --> H : ∫ (x : Config 2), ((fun x => 2 * ∑ i, c i * (gg (↑i) (R i) x * u x)) - fun y => MM ‖y 0 - y 1‖ * (∑ a, c a * gg (↑a) (R a) y) ^ 2) x ≤ ∫ (x : Config 2), WW ‖x 0 - x 1‖ * u x ^ 2
  rw [integral_sub' A.1 B.1,A.2,B.2] at H
  --> H : 2 * ∑ i, c i * o i - ∑ i, ∑ i_1, c i * c i_1 * v i i_1 ≤ ∫ (x : Config 2), WW ‖x 0 - x 1‖ * u x ^ 2
  obtain ⟨-,-,-,-,-,p,q,-⟩:=h
  --> p : ∀ a < 5, 0 < UU a;  q : psd 5 fun a b => (if a = b then 1 / UU a else 0) - xb a b
  have Q:=psd_reindex q univ (fun a:Fin 5=>a.val) (by simp) (fun a=>|c a|)
  --> Q : 0 ≤ ∑ a, ∑ b, |c a| * ((if ↑a = ↑b then 1 / UU ↑a else 0) - xb ↑a ↑b) * |c b|
  simp only [mul_sub,sub_mul,sum_sub_distrib,Fin.val_inj,mul_ite,ite_mul,mul_zero,zero_mul,sum_ite_eq,mem_univ,if_true] at Q
  --> Q : 0 ≤ ∑ x, |c x| * (1 / UU ↑x) * |c x| - ∑ x, ∑ x_1, |c x| * xb ↑x ↑x_1 * |c x_1|
  have e (a:Fin 5):|c a| *(1/UU a)*|c a|=UU a*o a^2:=by
    have:=p a (by simp); rw [mul_right_comm,abs_mul_abs_self]; unfold c; /-> this : 0 < UU ↑a  ⊢ UU ↑a * o a * (UU ↑a * o a) * (1 / UU ↑a) = UU ↑a * o a ^ 2 -/ field_simp
  have f (a:Fin 5):c a*o a=UU a*o a^2:=by unfold c; /-> ⊢ UU ↑a * o a * o a = UU ↑a * o a ^ 2 -/ ring
  have:∑a,∑b,c a*c b*v a b ≤ ∑a:Fin 5,∑b:Fin 5,|c a| *xb a b*|c b|:=sum_le_sum fun i _=>sum_le_sum fun j _=>(le_abs_self _).trans (by rw [abs_mul,abs_mul,mul_right_comm]; gcongr; /-> i : Fin 5;  x✝¹ : i ∈ univ;  j : Fin 5;  x✝ : j ∈ univ  ⊢ |v i j| ≤ xb ↑i ↑j -/ exact b i j)
  simp only [e,f,ho] at Q H ⊢; /-> Q : 0 ≤ ∑ x, UU ↑x * o x ^ 2 - ∑ x, ∑ x_1, |c x| * xb ↑x ↑x_1 * |c x_1|;  H : 2 * ∑ x, UU ↑x * o x ^ 2 - ∑ i, ∑ i_1, c i * c i_1 * v i i_1 ≤ ∫ (x : Config 2), WW ‖x 0 - x 1‖ * u x ^ 2  ⊢ ∑ x, UU ↑x * o x ^ 2 ≤ ∫ (y : Config 2), WW ‖y 0 - y 1‖ * u y ^ 2 -/ linarith
end
end

-- Module O
section
noncomputable section
open QM Numerics Finset Real
lemma egI {a b:ℝ} (ha:0<a) (hb:0<b) (R:Space) : HI (fun x:Space=>exp (-a^2*‖x-R‖^2)*exp (-(2*a*b)*‖x-R‖)) (eg a b):=by
  have i:Integrable fun x:Space=>exp (-a^2*‖x-R‖^2)*exp (-(2*a*b)*‖x-R‖):=by fun_prop (disch:=positivity)
  have T:=Transforms.radial R (fun r=>exp (-a^2*r^2)*exp (-(2*a*b)*r)) (by fun_prop)
  --> T : Transforms (fun x => rexp (-a ^ 2 * ‖x - R‖ ^ 2) * rexp (-(2 * a * b) * ‖x - R‖)) (Set.Ioi 0) fun r => 4 * π * r ^ 2 * (rexp (-a ^ 2 * r ^ 2) * rexp (-(2 * a * b) * r))
  refine ⟨i,T.integral.trans ?_⟩
  --> ⊢ ∫ (p : ℝ) in Set.Ioi 0, 4 * π * p ^ 2 * (rexp (-a ^ 2 * p ^ 2) * rexp (-(2 * a * b) * p)) = eg a b
  have l1:Filter.Tendsto (fun r:ℝ=>exp (-a^2*r^2)) .atTop (nhds 0):=tendsto_exp_atBot.comp ((Filter.tendsto_pow_atTop two_ne_zero).const_mul_atTop_of_neg (by nlinarith))
  have l2:=tendsto_rpow_mul_exp_neg_mul_atTop_nhds_zero 0 (2*a*b) (by positivity)
  --> l2 : Filter.Tendsto (fun x => x ^ 0 * rexp (-(2 * a * b) * x)) Filter.atTop (nhds 0)
  have l3:=tendsto_rpow_mul_exp_neg_mul_atTop_nhds_zero 1 (2*a*b) (by positivity)
  --> l3 : Filter.Tendsto (fun x => x ^ 1 * rexp (-(2 * a * b) * x)) Filter.atTop (nhds 0)
  simp only [rpow_zero,rpow_one,one_mul] at l2 l3
  --> l2 : Filter.Tendsto (fun x => rexp (-(2 * a * b) * x)) Filter.atTop (nhds 0)
  --> l3 : Filter.Tendsto (fun x => x * rexp (-(2 * a * b) * x)) Filter.atTop (nhds 0)
  have l4:Filter.Tendsto (fun r=>softCoulomb (a*r+b) 1) .atTop (nhds (1/1)):=(tendsto_softCoulomb one_pos).comp (Filter.tendsto_atTop_add_const_right _ b (Filter.tendsto_id.const_mul_atTop ha))
  have L:=(l1.mul ((l2.const_mul (b/(2*a^3))).sub (l3.const_mul (1/(2*a^2))))).add (l4.const_mul ((1+2*b^2)/(4*a^3)*√π*exp (b^2)))
  --> L : Filter.Tendsto (fun x => rexp (-a ^ 2 * x ^ 2) * (b / (2 * a ^ 3) * rexp (-(2 * a * b) * x) - 1 / (2 * a ^ 2) * (x * rexp (-(2 * a * b) * x))) + (1 + 2 * b ^ 2) / (4 * a ^ 3) * √π * rexp (b ^ 2) * softCoulomb (a * x + b) 1) Filter.atTop (nhds (0 * (b / (2 * a ^ 3) * 0 - 1 / (2 * a ^ 2) * 0) + (1 + 2 * b ^ 2) / (4 * a ^ 3) * √π * rexp (b ^ 2) * (1 / 1)))
  rw [integral_Ioi_of_hasDerivAt_of_tendsto' (fun r _=>?_) (T.integrable.1 i) (L.const_mul (4*π))]
  --> ⊢ 4 * π * (0 * (b / (2 * a ^ 3) * 0 - 1 / (2 * a ^ 2) * 0) + (1 + 2 * b ^ 2) / (4 * a ^ 3) * √π * rexp (b ^ 2) * (1 / 1)) - 4 * π * (rexp (-a ^ 2 * 0 ^ 2) * (b / (2 * a ^ 3) * rexp (-(2 * a * b) * 0) - 1 / (2 * a ^ 2) * (0 * rexp (-(2 * a * b) * 0))) + (1 + 2 * b ^ 2) / (4 * a ^ 3) * √π * rexp (b ^ 2) * softCoulomb (a * 0 + b) 1) = eg a b
  · simp [eg,softCoulomb_eq_erf _ one_ne_zero]; /-> ⊢ 4 * π * ((1 + 2 * b ^ 2) / (4 * a ^ 3) * √π * rexp (b ^ 2)) - 4 * π * (b / (2 * a ^ 3) + … * erf b) = 4 * π * (-b / (2 * a ^ 3) + … * (1 - erf b)) -/ ring
  --> r : ℝ;  x✝ : r ∈ Set.Ici 0
  --> ⊢ HasDerivAt (fun x => 4 * π * (rexp (-a ^ 2 * x ^ 2) * (b / (2 * a ^ 3) * rexp (-(2 * a * b) * x) - 1 / (2 * a ^ 2) * (x * rexp (-(2 * a * b) * x))) + (1 + 2 * b ^ 2) / (4 * a ^ 3) * √π * rexp (b ^ 2) * softCoulomb (a * x + b) 1)) (4 * π * r ^ 2 * (rexp (-a ^ 2 * r ^ 2) * rexp (-(2 * a * b) * r))) r
  have d:=hasDerivAt_id' r
  --> d : HasDerivAt (fun x => x) 1 r
  have d1:=((hasDerivAt_pow 2 r).const_mul (-a^2)).exp
  --> d1 : HasDerivAt (fun x => rexp (-a ^ 2 * x ^ 2)) (rexp (-a ^ 2 * r ^ 2) * (-a ^ 2 * (↑2 * r ^ (2 - 1)))) r
  have d2:=(d.const_mul (-(2*a*b))).exp
  --> d2 : HasDerivAt (fun x => rexp (-(2 * a * b) * x)) (rexp (-(2 * a * b) * r) * (-(2 * a * b) * 1)) r
  have d4:=(QM.Kernel.hasDerivAt_soft (a*r+b) 1).comp r ((d.const_mul a).add_const b)
  --> d4 : HasDerivAt ((fun x => softCoulomb x 1) ∘ fun x => a * x + b) (2 / √π * rexp (-(a * r + b) ^ 2 * 1 ^ 2) * (a * 1)) r
  refine (((d1.fun_mul ((d2.const_mul _).fun_sub ((d.fun_mul d2).const_mul _))).fun_add (d4.const_mul _)).const_mul _).congr_deriv ?_
  rw [show -(a*r+b)^2*1^2= -a^2*r^2+ -(2*a*b)*r-b^2 by ring,exp_sub,exp_add]
  generalize exp (-a^2*r^2)=X; generalize exp (-(2*a*b)*r)=Y
  --> X Y : ℝ
  --> ⊢ 4 * π * (X * (-a ^ 2 * (↑2 * r ^ (2 - 1))) * (b / (2 * a ^ 3) * Y - 1 / (2 * a ^ 2) * (r * Y)) + X * (b / (2 * a ^ 3) * (Y * (-(2 * a * b) * 1)) - 1 / (2 * a ^ 2) * (1 * Y + r * (Y * (-(2 * a * b) * 1)))) + … * (2 / √π * (X * Y / rexp (b ^ 2)) * (a * 1))) = 4 * π * r ^ 2 * (X * Y)
  norm_num; field_simp; /-> ⊢ X * Y * (4 * (-(a * 2 * r * (b - a * r)) + (-(2 * b ^ 2) - (1 + -(a * 2 * r * b)))) + 2 ^ 2 * (1 + 2 * b ^ 2)) = 4 * X * a ^ 2 * 2 * r ^ 2 * Y -/ ring
lemma ngI (a R) : HI (fun x=>go a R x*go a R x) (ng a):=by
  simp only [go,ng,sum_mul_sum]
  --> ⊢ HI (fun x => ∑ i ∈ range 4, ∑ j ∈ range 4, cg a i * rexp (-ga a i * ‖x - R‖ ^ 2) * (cg a j * rexp (-ga a j * ‖x - R‖ ^ 2))) (∑ i ∈ range 4, ∑ j ∈ range 4, cg a i * cg a j * √(π / (ga a i + ga a j)) ^ 3)
  refine HI.sum _ fun i _=>HI.sum _ fun j _=>?_
  --> i : ℕ;  x✝¹ : i ∈ range 4;  j : ℕ;  x✝ : j ∈ range 4
  --> ⊢ HI (fun x => …) (cg a i * cg a j * √(π / (ga a i + ga a j)) ^ 3)
  have p:=gapos a i; have q:=gapos a j
  --> p : 0 < ga a i;  q : 0 < ga a j
  exact (HI.mul ⟨by fun_prop (disch:=positivity),gov (add_pos p q) R R⟩ (cg a i*cg a j)).cg (fun _=>by ring) (by simp)
lemma foe (a R x) : fo a R x=∑i∈range 10,cc a i*exp (-(zz a+bb i)*‖x-R‖):=by
  simp only [fo,ER,ES,mul_sum,neg_add,add_mul,exp_add]; /-> ⊢ ∑ i ∈ range 10, rexp (-zz a * ‖x - R‖) * (cc a i * rexp (-bb i * ‖x - R‖)) = ∑ x_1 ∈ range 10, cc a x_1 * (rexp (-zz a * ‖x - R‖) * rexp (-bb x_1 * ‖x - R‖)) -/ exact sum_congr rfl fun _ _=>by ring
lemma nfI (a R) : HI (fun x=>fo a R x*fo a R x) (nf a):=by
  simp only [foe,nf,sum_mul_sum]
  --> ⊢ HI (fun x => ∑ i ∈ range 10, ∑ j ∈ range 10, cc a i * rexp (-(zz a + bb i) * ‖x - R‖) * (cc a j * rexp (-(zz a + bb j) * ‖x - R‖))) (∑ i ∈ range 10, ∑ j ∈ range 10, cc a i * cc a j * (4 * π * qm_exp_moment 2 (2 * zz a + bb i + bb j)))
  refine HI.sum _ fun i _=>HI.sum _ fun j _=>?_
  --> i : ℕ;  x✝¹ : i ∈ range 10;  j : ℕ;  x✝ : j ∈ range 10  ⊢ HI (fun x => …) (cc a i * cc a j * …)
  have p:0<2*zz a+bb i+bb j:=by linarith [zzp a,bbp i,bbp j]
  have K {c:ℝ} (p:0<c):HI (fun x:Space=>exp (-c*‖x-R‖)) (4*π*qm_exp_moment 2 c):=by
    refine ⟨by fun_prop (disch:=positivity),(Transforms.radial R (fun r=>exp (-c*r)) (by fun_prop)).integral.trans ?_⟩
    --> ⊢ ∫ (p : ℝ) in Set.Ioi 0, 4 * π * p ^ 2 * rexp (-c * p) = 4 * π * qm_exp_moment 2 c
    simp only [mul_assoc (4*π),integral_const_mul,(Evaluates.exp_moment 2 p).eq]
  refine ((K p).mul _).cg (fun x=>?_) rfl
  --> x : Space  ⊢ cc a i * cc a j * rexp (-(2 * zz a + bb i + bb j) * ‖x - R‖) = …
  rw [mul_mul_mul_comm,←exp_add]; congr 2; /-> ⊢ -(2 * zz a + bb i + bb j) * ‖x - R‖ = -(zz a + bb i) * ‖x - R‖ + -(zz a + bb j) * ‖x - R‖ -/ ring
lemma nfgI (a R) : HI (fun x=>fo a R x*go a R x) (nfg a):=by
  simp only [foe,go,nfg,sum_mul_sum]
  --> ⊢ HI (fun x => ∑ i ∈ range 10, ∑ j ∈ range 4, cc a i * rexp (-(zz a + bb i) * ‖x - R‖) * (cg a j * rexp (-ga a j * ‖x - R‖ ^ 2))) (∑ i ∈ range 10, ∑ j ∈ range 4, cc a i * cg a j * eg (√(ga a j)) ((zz a + bb i) / (2 * √(ga a j))))
  refine HI.sum _ fun i _=>HI.sum _ fun j _=>?_
  --> i : ℕ;  x✝¹ : i ∈ range 10;  j : ℕ;  x✝ : j ∈ range 4  ⊢ HI (fun x => …) (cc a i * cg a j * …)
  have p:=gapos a j; have:=zzp a; have:=bbp i
  --> p : 0 < ga a j;  this✝ : 0 < zz a;  this : 0 < bb i
  refine ((egI (by positivity) (by positivity) R).mul _).cg (fun x=>?_) rfl
  --> x : Space
  --> ⊢ cc a i * cg a j * (rexp (-√(ga a j) ^ 2 * ‖x - R‖ ^ 2) * rexp (-(2 * √(ga a j) * ((zz a + bb i) / (2 * √(ga a j)))) * ‖x - R‖)) = …
  rw [sq_sqrt p.le,mul_div_cancel₀ _ (by positivity)]; /-> ⊢ cc a i * cg a j * (rexp (-ga a j * ‖x - R‖ ^ 2) * rexp (-(zz a + bb i) * ‖x - R‖)) = … -/ ring
def po (a:ℕ) (R x:Space) := al a*fo a R x+be a*go a R x
@[fun_prop] lemma poT (a R) : Trial (po a R):=by unfold po; /-> ⊢ Trial fun x => al a * fo a R x + be a * go a R x -/ fun_prop
lemma poN (a R) : ∫x,po a R x^2=npp a:=by
  rw [npp,←((nfI a R).mul _).2,←((nfgI a R).mul _).2,←((ngI a R).mul _).2,←integral_add (by fun_prop) (by fun_prop),←integral_add (by fun_prop) (by fun_prop)]
  --> ⊢ ∫ (x : Space), po a R x ^ 2 = ∫ (a_1 : Space), al a ^ 2 * (fo a R a_1 * fo a R a_1) + 2 * al a * be a * (fo a R a_1 * go a R a_1) + be a ^ 2 * (go a R a_1 * go a R a_1)
  congr 1; ext x; unfold po; /-> x : Space  ⊢ (al a * fo a R x + be a * go a R x) ^ 2 = al a ^ 2 * (fo a R x * fo a R x) + 2 * al a * be a * (fo a R x * go a R x) + be a ^ 2 * (go a R x * go a R x) -/ ring
end
end

-- Module L
def L.Facts : Prop :=
  (∀ «a» : ℕ, «a» < (5 : ℕ) → (∀ «b» : ℕ, «b» < (5 : ℕ) → (∀ «i» : ℕ, «i» < (6000 : ℕ) → ((Numerics.«pn» «a» «b») < (Numerics.«pq» «a» «b» (Numerics.«ug» (Numerics.«dlo» «a» «b») (Numerics.«dhi» «a» «b») (6000 : ℕ) «i») (Numerics.«ug» (Numerics.«dlo» «a» «b») (Numerics.«dhi» «a» «b») (6000 : ℕ) («i» + (1 : ℕ)))))))) ∧
  (∀ «a» : ℕ, «a» < (5 : ℕ) → (((Numerics.«ng» «a») < (1 : ℝ)) ∧ (((0 : ℝ) < (Numerics.«UU» «a»)) ∧ (((Numerics.«gap» «a») < ((Numerics.«al» «a») ^ (2 : ℕ))) ∧ ((((Numerics.«al» «a») * (Numerics.«be» «a»)) ^ (2 : ℕ)) < ((((Numerics.«al» «a») ^ (2 : ℕ)) - (Numerics.«gap» «a»)) * (((Numerics.«be» «a») ^ (2 : ℕ)) + (Numerics.«UU» «a»)))))))) ∧
  True
section
noncomputable section
open QM Numerics Finset Real
def nuc (R:Fin 5 → Space) : List (ℝ×Space) := List.ofFn fun a=>(![4,3,3,1,1] a,R a)
def VV (R:Fin 5 → Space) (x:Space) := ∑a:Fin 5,pot a ‖x-R a‖
lemma VVw (R) : Weight (VV R):=Weight.sum _ fun a _=>Weight.sub (Weight.sum _ fun k _=>(slow_softCoulomb _ (by fun_prop)).weight.const_mul _) (by fun_prop)
lemma VVi (R) (i:Fin 11) : Weight fun x:Config 11=>VV R (x i):=Weight.sum _ fun a _=>Weight.sub (Weight.sum _ fun k _=>(slow_softCoulomb _ (by fun_prop)).weight.const_mul _) (by fun_prop)
lemma ons (h:L.Facts) {R} (g:Geo R) (x:Config 11) : e0+∑i,VV R (x i)+∑i,∑j∈Iio i,WW ‖x i-x j‖ ≤ (molecule 11 6 (nuc R)).potential x:=by
  have O:=onsager_clouds x (w:=fun _=>ww) (fun _=>exp_pos _) ((univ:Finset (Fin 5))×ˢrange 8) (fun p=>cq p.1 p.2) (fun p=>R p.1) (v:=fun p=>vv p.2) (fun _ _=>exp_pos _)
  --> O : ∑ i, (∑ a ∈ univ ×ˢ range 8, cq (↑a.1) a.2 * softCoulomb (1 / √(ww + vv a.2)) ‖x i - R a.1‖ - 1 / √(2 * π * ww)) - (∑ a ∈ univ ×ˢ range 8, ∑ b ∈ univ ×ˢ range 8, cq (↑a.1) a.2 * softCoulomb (1 / √(vv a.2 + vv b.2)) ‖R a.1 - R b.1‖ * cq (↑b.1) b.2) / 2 ≤ ∑ i, ∑ j < i, softCoulomb (1 / √(ww + ww)) ‖x i - x j‖
  have P (a b:Fin 5):pn a b ≤ ZZ a*ZZ b/‖R a-R b‖-∑i∈range 8,∑j∈range 8,cq a i*softCoulomb (1/√(vv i+vv j)) ‖R a-R b‖*cq b j:=by
    obtain ⟨z,l0,u,p⟩:=g a b
    --> z : 0 ≤ dlo ↑a ↑b;  l0 : dlo ↑a ↑b ≤ ‖R a - R b‖;  u : ‖R a - R b‖ ≤ dhi ↑a ↑b
    --> p : a ≠ b → 0 < dlo ↑a ↑b
    obtain ⟨n,hn,z,l,u⟩:=coverU z l0 u 6000 (by simp)
    --> n : ℕ;  hn : n < 6000;  z : 0 ≤ ug (dlo ↑a ↑b) (dhi ↑a ↑b) 6000 n
    --> l : ug (dlo ↑a ↑b) (dhi ↑a ↑b) 6000 n ≤ ‖R a - R b‖
    --> u : ‖R a - R b‖ ≤ ug (dlo ↑a ↑b) (dhi ↑a ↑b) 6000 (n + 1)
    refine (h.1 a (by simp) b (by simp) n (by simpa using hn)).le.trans ?_
    --> ⊢ pq (↑a) (↑b) (ug (dlo ↑a ↑b) (dhi ↑a ↑b) 6000 n) (ug (dlo ↑a ↑b) (dhi ↑a ↑b) 6000 (n + 1)) ≤ …
    rw [pq,sub_eq_add_neg (_/_)]; apply add_le_add
    --> ⊢ (if ↑a = ↑b then 0 else ZZ ↑a * ZZ ↑b / ug (dlo ↑a ↑b) (dhi ↑a ↑b) 6000 (n + 1)) ≤ ZZ ↑a * ZZ ↑b / ‖R a - R b‖
    · split_ifs with e
      --> e : ↑a = ↑b  ⊢ 0 ≤ ZZ ↑a * ZZ ↑b / ‖R a - R b‖
      · simp [Fin.ext e]
      --> e : ¬↑a = ↑b  ⊢ ZZ ↑a * ZZ ↑b / ug (dlo ↑a ↑b) (dhi ↑a ↑b) 6000 (n + 1) ≤ ZZ ↑a * ZZ ↑b / ‖R a - R b‖
      · exact div_le_div_of_nonneg_left (by unfold ZZ; positivity) ((p fun q=>e (by rw [q])).trans_le l0) u
    --> ⊢ ∑ i ∈ range 8, ∑ j ∈ range 8, min (-cq (↑a) i * cq (↑b) j * sfn (1 / √(vv i + vv j)) (ug (dlo ↑a ↑b) (dhi ↑a ↑b) 6000 n)) (-cq (↑a) i * cq (↑b) j * sfn (1 / √(vv i + vv j)) …) ≤ -…
    simp only [←sum_neg_distrib,sfe]
    --> ⊢ ∑ x ∈ range 8, ∑ x_1 ∈ range 8, min (-cq (↑a) x * cq (↑b) x_1 * softCoulomb (1 / √(vv x + vv x_1)) (ug (dlo ↑a ↑b) (dhi ↑a ↑b) 6000 n)) (-cq (↑a) x * cq (↑b) x_1 * softCoulomb (1 / √(vv x + vv x_1)) …) ≤ ∑ x ∈ range 8, ∑ x_1 ∈ range 8, -(cq (↑a) x * softCoulomb (1 / √(vv x + vv x_1)) ‖R a - R b‖ * cq (↑b) x_1)
    exact sum_le_sum fun i _=>sum_le_sum fun j _=>(minm _ (softa (by positivity) z l) (softa (by positivity) (norm_nonneg _) u)).trans_eq (by ring)
  have Q:=sum_le_sum fun a (_:a∈univ)=>sum_le_sum fun b (_:b∈univ)=>P a b
  --> Q : ∑ i, ∑ i_1, pn ↑i ↑i_1 ≤ ∑ i, ∑ i_1, (ZZ ↑i * ZZ ↑i_1 / ‖R i - R i_1‖ - ∑ i_2 ∈ range 8, ∑ j ∈ range 8, cq (↑i) i_2 * softCoulomb (1 / √(vv i_2 + vv j)) ‖R i - R i_1‖ * cq (↑i_1) j)
  have N:∑a:Fin 5,∑b:Fin 5,ZZ a*ZZ b/‖R a-R b‖=2*nuclearRepulsion (nuc R):=by
    simp [nuc,nuclearRepulsion,Fin.sum_univ_five,ZZ,List.ofFn_succ,norm_sub_rev]; simp only [norm_sub_rev (R 1) (R 0),norm_sub_rev (R 2) (R 0),norm_sub_rev (R 2) (R 1)]; ring
  have M (y:Space):((nuc R).map fun n=>n.1/‖y-n.2‖).sum=∑a:Fin 5,ZZ a/‖y-R a‖:=by
    simp [nuc,Fin.sum_univ_five,ZZ,List.ofFn_succ]; /-> ⊢ 4 / ‖y - R 0‖ + (3 / ‖y - R 1‖ + (3 / ‖y - R 2‖ + (‖y - R 3‖⁻¹ + ‖y - R 4‖⁻¹))) = 4 / ‖y - R 0‖ + 3 / ‖y - R 1‖ + 3 / ‖y - R 2‖ + ‖y - R 3‖⁻¹ + ‖y - R 4‖⁻¹ -/ ring
  simp only [sum_product,sum_comm (s:=range 8) (t:=(univ:Finset (Fin 5))),sum_sub_distrib,sum_const,card_univ,Fintype.card_fin,nsmul_eq_mul,Nat.cast_ofNat] at O Q
  --> O : ∑ x_1, ∑ x_2, ∑ x_3 ∈ range 8, cq (↑x_2) x_3 * softCoulomb (1 / √(ww + vv x_3)) ‖x x_1 - R x_2‖ - 11 * (1 / √(2 * π * ww)) - (∑ x, ∑ y, ∑ x_1 ∈ range 8, ∑ x_2 ∈ range 8, cq (↑x) x_1 * softCoulomb (1 / √(vv x_1 + vv x_2)) ‖R x - R y‖ * cq (↑y) x_2) / 2 ≤ …
  --> Q : ∑ i, ∑ i_1, pn ↑i ↑i_1 ≤ ∑ x, ∑ x_1, ZZ ↑x * ZZ ↑x_1 / ‖R x - R x_1‖ - ∑ x, ∑ x_1, ∑ i ∈ range 8, ∑ j ∈ range 8, cq (↑x) i * softCoulomb (1 / √(vv i + vv j)) ‖R x - R x_1‖ * cq (↑x_1) j
  simp only [molecule,coulomb,sum_range (n:=5),M,VV,pot,WW,e0,mu,sum_sub_distrib]; /-> ⊢ (∑ i, ∑ i_1, pn ↑i ↑i_1) / 2 - 11 * (1 / √(2 * π * ww)) + (∑ x_1, ∑ x_2, ∑ k ∈ range 8, cq (↑x_2) k * softCoulomb (1 / √(ww + vv k)) ‖x x_1 - R x_2‖ - ∑ x_1, ∑ x_2, ZZ ↑x_2 / ‖x x_1 - R x_2‖) + (∑ x_1, ∑ x_2 < x_1, 1 / ‖x x_1 - x x_2‖ - ∑ x_1, ∑ x_2 < x_1, softCoulomb (1 / √(ww + ww)) ‖x x_1 - x x_2‖) ≤ ∑ x_1, ∑ j < x_1, 1 / ‖x x_1 - x j‖ - ∑ x_1, ∑ a, ZZ ↑a / ‖x x_1 - R a‖ + nuclearRepulsion (nuc R) -/ linarith
lemma qcond {ψ:Config 11 → ℝ} (P:Pauli 6 ψ) (t:Test ψ) (n:∫x,ψ x^2=1) {g} (r:Rapid g) (l:∫y,g y*g y ≤ 1) :
    spinRdm₁ 6 ψ 0 g g+spinRdm₁ 6 ψ 1 g g-1 ≤ spinRdm₂ 6 ψ 0 1 g g g g:=by
  obtain ⟨m,a,b⟩:=exists_spinOrbitals (n:=2) id (f:=fun _=>g) (by simp) P t.rapid n (fun _ _=>r) (by
    --> ⊢ psd 2 fun p q => SpinOrbitals.δ p q - SpinOrbitals.δ (id p) (id q) * ∫ (y : Space), g y * g y
    intro x; simp [sum_range_succ,SpinOrbitals.δ]; /-> x : ℕ → ℝ  ⊢ 0 ≤ x 0 * (1 - ∫ (y : Space), g y * g y) * x 0 + x 1 * (1 - ∫ (y : Space), g y * g y) * x 1 -/ nlinarith [sq_nonneg (x 0),sq_nonneg (x 1)])
  --> m : SpinOrbitals id (spinCount 11 6)
  --> a : ∀ p < 2, ∀ q < 2, id p = id q → m.γ p q = spinRdm₁ 6 ψ (id p) g g
  --> b : ∀ p < 2, ∀ q < 2, ∀ r < 2, ∀ s < 2, id p = id r → id q = id s → m.Γ p q r s = spinRdm₂ 6 ψ (id p) (id q) g g g g
  have q:=real_inner_self_nonneg.trans_eq (m.Q 0 1 0 1)
  --> q : 0 ≤ SpinOrbitals.δ 0 0 * SpinOrbitals.δ 1 1 - SpinOrbitals.δ 0 1 * SpinOrbitals.δ 1 0 - SpinOrbitals.δ 0 0 * m.γ 1 1 - SpinOrbitals.δ 1 1 * m.γ 0 0 + SpinOrbitals.δ 0 1 * m.γ 0 1 + SpinOrbitals.δ 1 0 * m.γ 1 0 + m.Γ 0 1 0 1
  rw [a 0 (by simp) 0 (by simp) rfl,a 1 (by simp) 1 (by simp) rfl,b 0 (by simp) 1 (by simp) 0 (by simp) 1 (by simp) rfl rfl] at q
  --> q : 0 ≤ … - SpinOrbitals.δ 0 0 * spinRdm₁ 6 ψ (id 1) g g - SpinOrbitals.δ 1 1 * spinRdm₁ 6 ψ (id 0) g g + SpinOrbitals.δ 0 1 * m.γ 0 1 + SpinOrbitals.δ 1 0 * m.γ 1 0 + spinRdm₂ 6 ψ (id 0) (id 1) g g g g
  simp [SpinOrbitals.δ] at q; /-> q : 0 ≤ 1 - spinRdm₁ 6 ψ 1 g g - spinRdm₁ 6 ψ 0 g g + spinRdm₂ 6 ψ 0 1 g g g g -/ linarith
lemma lower (h:L.Facts) (hB:B.Facts) {R} (g:Geo R) (p:PW R (VV R) (par 1)) : low ≤ energyAt R:=by
  refine (regular_molecule 11 6 (nuc R)).le_groundEnergy_iff_states.2 fun ψ ⟨s,c,P,n⟩=>?_
  --> ψ : (Fin 11 → Space) → ℝ;  x✝ : (molecule 11 6 (nuc R)).IsState ψ;  s : ContDiff ℝ (↑⊤) ψ
  --> c : HasCompactSupport ψ;  P : (molecule 11 6 (nuc R)).Allowed ψ
  --> n : ∫ (x : Fin 11 → Space), ψ x ^ 2 = 1  ⊢ low ≤ (molecule 11 6 (nuc R)).energy ψ
  have t:Test ψ:=⟨s,c⟩
  replace P:Pauli 6 ψ:=P
  have H (a:Fin 5):=h.2.1 a (by simp)
  --> H : ∀ (a : Fin 5), ng ↑a < 1 ∧ 0 < UU ↑a ∧ gap ↑a < al ↑a ^ 2 ∧ (al ↑a * be ↑a) ^ 2 < (al ↑a ^ 2 - gap ↑a) * (be ↑a ^ 2 + UU ↑a)
  have A (s):=lift_spin (up:=6) (t:=univ) (e:=par 1) (M:=fun a b:Fin 5⊕Fin 5=>if a=b then Sum.elim (fun _=>1) (fun a:Fin 5=>UU a) a else 0) (f:=Sum.elim (fun a:Fin 5=>po a (R a)) fun a:Fin 5=>go a (R a)) s (by simp) t (VVw R) (by rintro (a|a) _; exacts [(poT _ _).rapid,(got _ _).rapid]) (fun u hu=>by
    --> s : ℕ;  u : Space → ℝ;  hu : Test u
    --> ⊢ par 1 * ∫ (y : Space), u y ^ 2 ≤ form₁ (VV R) u u + ∑ a, ∑ b, (if a = b then Sum.elim (fun x => 1) (fun a => UU ↑a) a else 0) * ((∫ (y : Space), Sum.elim (fun a => po (↑a) (R a)) (fun a => go (↑a) (R a)) a y * u y) * ∫ (y : Space), Sum.elim (fun a => po (↑a) (R a)) (fun a => go (↑a) (R a)) b y * u y)
    refine (onebody p (VVw R) hu).trans (add_le_add le_rfl ?_)
    --> ⊢ ∑ a, gap ↑a * (∫ (x : Space), fo (↑a) (R a) x * u x) ^ 2 ≤ …
    simp only [ite_mul,zero_mul,sum_ite_eq,mem_univ,if_true]
    --> ⊢ … ≤ ∑ x, Sum.elim (fun x => 1) (fun a => UU ↑a) x * ((∫ (y : Space), Sum.elim (fun a => po (↑a) (R a)) (fun a => go (↑a) (R a)) x y * u y) * ∫ (y : Space), Sum.elim (fun a => po (↑a) (R a)) (fun a => go (↑a) (R a)) x y * u y)
    simp only [Fintype.sum_sum_type,Sum.elim_inl,Sum.elim_inr,←sum_add_distrib]
    --> ⊢ … ≤ ∑ x, (1 * ((∫ (y : Space), po (↑x) (R x) y * u y) * ∫ (y : Space), po (↑x) (R x) y * u y) + UU ↑x * ((∫ (y : Space), go (↑x) (R x) y * u y) * ∫ (y : Space), go (↑x) (R x) y * u y))
    refine sum_le_sum fun a _=>?_
    --> a : Fin 5;  x✝ : a ∈ univ
    --> ⊢ … ≤ 1 * ((∫ (y : Space), po (↑a) (R a) y * u y) * ∫ (y : Space), po (↑a) (R a) y * u y) + UU ↑a * ((∫ (y : Space), go (↑a) (R a) y * u y) * ∫ (y : Space), go (↑a) (R a) y * u y)
    have e:∫y,po a (R a) y*u y=al a*(∫y,fo a (R a) y*u y)+be a*∫y,go a (R a) y*u y:=by
      simp only [po,add_mul,mul_assoc]; /-> ⊢ ∫ (y : Space), al ↑a * (fo (↑a) (R a) y * u y) + be ↑a * (go (↑a) (R a) y * u y) = … -/ rw [integral_add (by fun_prop) (by fun_prop),integral_const_mul,integral_const_mul]
    rw [e]; generalize ∫y,fo a (R a) y*u y=F; generalize ∫y,go a (R a) y*u y=G
    --> F G : ℝ  ⊢ gap ↑a * F ^ 2 ≤ 1 * ((al ↑a * F + be ↑a * G) * (al ↑a * F + be ↑a * G)) + UU ↑a * (G * G)
    obtain ⟨-,-,x,y⟩:=H a
    --> x : gap ↑a < al ↑a ^ 2;  y : (al ↑a * be ↑a) ^ 2 < (al ↑a ^ 2 - gap ↑a) * (be ↑a ^ 2 + UU ↑a)
    apply le_of_mul_le_mul_left _ (sub_pos.2 x)
    --> ⊢ (al ↑a ^ 2 - gap ↑a) * (gap ↑a * F ^ 2) ≤ (al ↑a ^ 2 - gap ↑a) * (… + UU ↑a * (G * G))
    linarith [sq_nonneg ((al a^2-gap a)*F+al a*be a*G),mul_le_mul_of_nonneg_left y.le (sq_nonneg G)])
  --> A : ∀ (s : ℕ), (↑(spinCount 11 6 s) * par 1 * ∫ (x : Config 11), ψ x ^ 2) - ∑ a, ∑ b, (if a = b then Sum.elim (fun x => 1) (fun a => UU ↑a) a else 0) * spinRdm₁ 6 ψ s (Sum.elim (fun a => po (↑a) (R a)) (fun a => go (↑a) (R a)) a) (Sum.elim (fun a => po (↑a) (R a)) (fun a => go (↑a) (R a)) b) ≤ ∑ i with spin 6 i = s, ((∫ (x : Config 11), gradSqOf i ψ x) / 2 + ∫ (x : Config 11), VV R (x i) * ψ x ^ 2)
  have A:=add_spins (A 0) (A 1)
  --> A : (↑(spinCount 11 6 0) * par 1 * ∫ (x : Config 11), ψ x ^ 2) - ∑ a, ∑ b, … * spinRdm₁ 6 ψ 0 … … + ((↑(spinCount 11 6 1) * par 1 * ∫ (x : Config 11), ψ x ^ 2) - ∑ a, ∑ b, (if a = b then Sum.elim (fun x => 1) (fun a => UU ↑a) a else 0) * spinRdm₁ 6 ψ 1 (Sum.elim (fun a => po (↑a) (R a)) (fun a => go (↑a) (R a)) a) (Sum.elim (fun a => po (↑a) (R a)) (fun a => go (↑a) (R a)) b)) ≤ ∑ i, …
  simp only [ite_mul,zero_mul,sum_ite_eq,mem_univ,if_true] at A
  --> A : … - ∑ x, Sum.elim (fun x => 1) (fun a => UU ↑a) x * spinRdm₁ 6 ψ 0 (Sum.elim (fun a => po (↑a) (R a)) (fun a => go (↑a) (R a)) x) (Sum.elim (fun a => po (↑a) (R a)) (fun a => go (↑a) (R a)) x) + (… - ∑ x, Sum.elim (fun x => 1) (fun a => UU ↑a) x * spinRdm₁ 6 ψ 1 (Sum.elim (fun a => po (↑a) (R a)) (fun a => go (↑a) (R a)) x) (Sum.elim (fun a => po (↑a) (R a)) (fun a => go (↑a) (R a)) x)) ≤ …
  simp only [Fintype.sum_sum_type,Sum.elim_inl,Sum.elim_inr,n,sum_add_distrib] at A
  norm_num [spinCount] at A
  --> A : 6 * par 1 - (∑ x, spinRdm₁ 6 ψ 0 (po (↑x) (R x)) (po (↑x) (R x)) + ∑ a₂, UU ↑a₂ * spinRdm₁ 6 ψ 0 (go (↑a₂) (R a₂)) (go (↑a₂) (R a₂))) + (5 * par 1 - (∑ x, spinRdm₁ 6 ψ 1 (po (↑x) (R x)) (po (↑x) (R x)) + ∑ a₂, UU ↑a₂ * spinRdm₁ 6 ψ 1 (go (↑a₂) (R a₂)) (go (↑a₂) (R a₂)))) ≤ ∑ x, (∫ (x_1 : Config 11), gradSqOf x ψ x_1) / 2 + ∑ x, ∫ (x_1 : Config 11), VV R (x_1 x) * ψ x_1 ^ 2
  have B:=lift_pairs (I:=univ) (M:=fun a b:Fin 5=>if a=b then UU a else 0) (f:=fun a=>go a (R a)) (g:=fun a=>go a (R a)) 0 1 P t (WWw 0 1) (fun a _=>⟨(got _ _).rapid,(got _ _).rapid⟩) (fun u hu _=>by simpa [gg,sq] using baz hB g hu)
  --> B : ∑ a, ∑ b, (if a = b then UU ↑a else 0) * spinRdm₂ 6 ψ 0 1 (go (↑a) (R a)) (go (↑a) (R a)) (go (↑b) (R b)) (go (↑b) (R b)) ≤ ∑ i with spin 6 i = 0, ∑ j with spin 6 j = 1 ∧ j ≠ i, ∫ (x : Config 11), WW ‖![x i, x j] 0 - ![x i, x j] 1‖ * ψ x ^ 2
  simp only [ite_mul,zero_mul,sum_ite_eq,mem_univ,if_true] at B
  --> B : ∑ x, UU ↑x * spinRdm₂ 6 ψ 0 1 (go (↑x) (R x)) (go (↑x) (R x)) (go (↑x) (R x)) (go (↑x) (R x)) ≤ …
  let F (i j:Fin 11):=∫x,WW ‖x i-x j‖*ψ x^2
  have sy (i j):F i j=F j i:=by simp only [F,norm_sub_rev]
  have C:∑i with spin 6 i=0,∑j with spin 6 j=1 ∧ j≠i,F i j ≤ ∑i,∑j∈Iio i,F i j:=by
    rw [sum_comm' (s:=univ) (t:=fun i:Fin 11=>Iio i) (t':=univ) (s':=fun j=>Ioi j) (by simp),sum_filter]
    --> ⊢ (∑ a, if spin 6 a = 0 then ∑ j with spin 6 j = 1 ∧ j ≠ a, F a j else 0) ≤ ∑ y, ∑ x > y, F x y
    have z (i j) (l:j∈Ioi i):0 ≤ F j i:=integral_nonneg_of_ae (by
      --> i j : Fin 11;  l : j ∈ Ioi i  ⊢ 0 ≤ᵐ[volume] fun x => WW ‖x j - x i‖ * ψ x ^ 2
      filter_upwards [ae_distinct] with x hx
      --> x : Fin 11 → Space;  hx : ∀ (i j : Fin 11), i ≠ j → x i ≠ x j  ⊢ 0 x ≤ WW ‖x j - x i‖ * ψ x ^ 2
      exact mul_nonneg (sub_nonneg.2 (softCoulomb_le _ (norm_sub_pos_iff.2 (hx j i (mem_Ioi.1 l).ne')))) (sq_nonneg _))
    refine sum_le_sum fun i _=>?_; split_ifs with q
    --> i : Fin 11;  x✝ : i ∈ univ;  q : spin 6 i = 0
    --> ⊢ ∑ j with spin 6 j = 1 ∧ j ≠ i, F i j ≤ ∑ x > i, F x i
    · simp only [sy i]
      --> ⊢ ∑ x with spin 6 x = 1 ∧ x ≠ i, F x i ≤ ∑ x > i, F x i
      refine sum_le_sum_of_subset_of_nonneg (fun j hj=>?_) fun j l _=>z i j l
      --> j : Fin 11;  hj : j ∈ {j | spin 6 j = 1 ∧ j ≠ i}  ⊢ j ∈ Ioi i
      simp [spin] at q hj ⊢; /-> q : ↑i < 6;  hj : 6 ≤ ↑j ∧ ¬j = i  ⊢ i < j -/ omega
    --> i : Fin 11;  x✝ : i ∈ univ;  q : ¬spin 6 i = 0  ⊢ 0 ≤ ∑ x > i, F x i
    · exact sum_nonneg (z i)
  replace B:=B.trans C
  --> B : … ≤ ∑ i, ∑ j < i, F i j
  have K {V:Config 11 → ℝ} (w:Weight V):Integrable fun x=>V x*ψ x^2:=by fun_prop
  have i0:=HI.mul ⟨by fun_prop,n⟩ e0
  --> i0 : HI (fun x => e0 * ψ x ^ 2) (e0 * 1)
  have i1:=HI.sum univ fun i _=>⟨K (VVi R i),rfl⟩
  --> i1 : HI (fun x => ∑ i, VV R (x i) * ψ x ^ 2) (∑ i, ∫ (x : Config 11), VV R (x i) * ψ x ^ 2)
  have i2:=HI.sum univ fun i _=>HI.sum (v:=F i) (Iio i) fun j _=>⟨K (WWw i j),rfl⟩
  --> i2 : HI (fun x => ∑ i, ∑ i_1 < i, WW ‖x i - x i_1‖ * ψ x ^ 2) (∑ i, ∑ i_1 < i, F i i_1)
  have E:=integral_mono ((i0.1.add i1.1).add i2.1) (K (Weight.molecule 6 (nuc R))) (fun x=>by
    --> x : Fin 11 → Space
    --> ⊢ (((fun x => e0 * ψ x ^ 2) + fun x => ∑ i, VV R (x i) * ψ x ^ 2) + fun x => ∑ i, ∑ i_1 < i, WW ‖x i - x i_1‖ * ψ x ^ 2) x ≤ (molecule 11 6 (nuc R)).potential x * ψ x ^ 2
    simpa only [Pi.add_apply,add_mul,sum_mul] using mul_le_mul_of_nonneg_right (ons h g x) (sq_nonneg (ψ x)))
  --> E : ∫ (x : Fin 11 → Space), (((fun x => e0 * ψ x ^ 2) + fun x => ∑ i, VV R (x i) * ψ x ^ 2) + fun x => ∑ i, ∑ i_1 < i, WW ‖x i - x i_1‖ * ψ x ^ 2) x ≤ ∫ (x : Fin 11 → Space), (molecule 11 6 (nuc R)).potential x * ψ x ^ 2
  rw [integral_add' (i0.1.add i1.1) i2.1,integral_add' i0.1 i1.1,i0.2,i1.2,i2.2] at E
  --> E : (e0 * 1 + ∑ i, ∫ (x : Config 11), VV R (x i) * ψ x ^ 2) + ∑ i, ∑ i_1 < i, F i i_1 ≤ …
  have Q (a:Fin 5):=mul_le_mul_of_nonneg_left (qcond P t n (got a (R a)).rapid ((ngI _ _).2.trans_le (H a).1.le)) (H a).2.1.le
  --> Q : ∀ (a : Fin 5), UU ↑a * (spinRdm₁ 6 ψ 0 (go (↑a) (R a)) (go (↑a) (R a)) + spinRdm₁ 6 ψ 1 (go (↑a) (R a)) (go (↑a) (R a)) - 1) ≤ UU ↑a * spinRdm₂ 6 ψ 0 1 (go (↑a) (R a)) (go (↑a) (R a)) (go (↑a) (R a)) (go (↑a) (R a))
  have O (s) (a:Fin 5):=spinRdm₁_le s P t.rapid (poT a (R a)).rapid
  --> O : ∀ (s : ℕ) (a : Fin 5), spinRdm₁ 6 ψ s (po (↑a) (R a)) (po (↑a) (R a)) ≤ (∫ (y : Space), po (↑a) (R a) y ^ 2) * ∫ (x : Config 11), ψ x ^ 2
  simp only [poN,n,mul_one] at O
  --> O : ∀ (s : ℕ) (a : Fin 5), spinRdm₁ 6 ψ s (po (↑a) (R a)) (po (↑a) (R a)) ≤ npp ↑a
  have S:=sum_le_sum fun a (_:a∈univ)=>add_le_add (Q a) (add_le_add (O 0 a) (O 1 a))
  --> S : ∑ i, (UU ↑i * (spinRdm₁ 6 ψ 0 (go (↑i) (R i)) (go (↑i) (R i)) + spinRdm₁ 6 ψ 1 (go (↑i) (R i)) (go (↑i) (R i)) - 1) + (spinRdm₁ 6 ψ 0 (po (↑i) (R i)) (po (↑i) (R i)) + spinRdm₁ 6 ψ 1 (po (↑i) (R i)) (po (↑i) (R i)))) ≤ ∑ i, (UU ↑i * spinRdm₂ 6 ψ 0 1 (go (↑i) (R i)) (go (↑i) (R i)) (go (↑i) (R i)) (go (↑i) (R i)) + (npp ↑i + npp ↑i))
  rw [energy_eq (Weight.molecule _ _) t.trial]
  --> ⊢ low ≤ ∑ i, (∫ (x : Config 11), gradSqOf i ψ x) / (2 * (molecule 11 6 (nuc R)).mass i) + ∫ (x : Fin 11 → Space), (molecule 11 6 (nuc R)).potential x * ψ x ^ 2
  have m (i):(molecule 11 6 (nuc R)).mass i=1:=rfl
  simp only [low,m,sum_range,mul_one,mul_add,mul_sub,sum_add_distrib,sum_sub_distrib,←mul_sum] at S ⊢
  --> S : ∑ x, UU ↑x * spinRdm₁ 6 ψ 0 (go (↑x) (R x)) (go (↑x) (R x)) + ∑ x, UU ↑x * spinRdm₁ 6 ψ 1 (go (↑x) (R x)) (go (↑x) (R x)) - ∑ x, UU ↑x + (∑ x, spinRdm₁ 6 ψ 0 (po (↑x) (R x)) (po (↑x) (R x)) + ∑ x, spinRdm₁ 6 ψ 1 (po (↑x) (R x)) (po (↑x) (R x))) ≤ ∑ x, UU ↑x * spinRdm₂ 6 ψ 0 1 (go (↑x) (R x)) (go (↑x) (R x)) (go (↑x) (R x)) (go (↑x) (R x)) + (∑ x, npp ↑x + ∑ x, npp ↑x)
  --> ⊢ e0 + 11 * par 1 - (2 * ∑ i, npp ↑i + ∑ i, UU ↑i) ≤ ∑ x, (∫ (x_1 : Config 11), gradSqOf x ψ x_1) / 2 + …
  linarith
end
end

-- Module T
def T.Facts : Prop :=
  (∀ «a» : ℕ, «a» < (5 : ℕ) → ((0 : ℝ) < (Numerics.«nm» «a» (0 : ℕ)))) ∧
  ((Numerics.«hn») = (262144 : ℕ)) ∧
  True
section
noncomputable section
open QM Numerics Finset Real
def Cell (i:ℕ) (r:ℝ) := gr i ≤ r ∧ (i<262143 → r ≤ gr (i+1))
lemma enc {i r} (h:Cell i r) (t a) : |ES (co t a) r-va t a i| ≤ er t a i:=by
  unfold ES va er; generalize co t a=c; split_ifs with p
  --> c : ℕ → ℝ;  p : i < 262143
  --> ⊢ |∑ k ∈ range 10, c k * rexp (-bb k * r) - ∑ k ∈ range 10, c k * ge i k| ≤ |∑ k ∈ range 10, c k * ge i k * bb k| * gh i + ∑ k ∈ range 10, |c k * ge i k| * (bb k * gh i) ^ 2
  · have d:0 ≤ r-gr i:=sub_nonneg.2 h.1
    have u:r-gr i ≤ gh i:=sub_le_sub_right (h.2 p) _
    have K (x:ℝ) (z:0 ≤ x):|exp (-x)-1+x| ≤ x^2:=by
      have a:=add_one_le_exp (-x)
      --> a : -x + 1 ≤ rexp (-x)
      have b:=mul_le_mul_of_nonneg_left (add_one_le_exp x) (exp_pos (-x)).le
      --> b : rexp (-x) * (x + 1) ≤ rexp (-x) * rexp x
      rw [←exp_add,neg_add_cancel,exp_zero] at b
      --> b : rexp (-x) * (x + 1) ≤ 1
      rw [abs_of_nonneg (by linarith)]; /-> ⊢ rexp (-x) - 1 + x ≤ x ^ 2 -/ nlinarith
    have e:∑k∈range 10,c k*exp (-bb k*r)-∑k∈range 10,c k*ge i k= -((∑k∈range 10,c k*ge i k*bb k)*(r-gr i))+∑k∈range 10,c k*ge i k*(exp (-(bb k*(r-gr i)))-1+bb k*(r-gr i)):=by
      rw [sum_mul,←sum_neg_distrib,←sum_add_distrib,←sum_sub_distrib]; refine sum_congr rfl fun k _=>?_
      --> k : ℕ;  x✝ : k ∈ range 10
      --> ⊢ c k * rexp (-bb k * r) - c k * ge i k = -(c k * ge i k * bb k * (r - gr i)) + …
      rw [show -bb k*r= -bb k*gr i+ -(bb k*(r-gr i)) by ring,exp_add,Numerics.ge]; /-> ⊢ c k * (rexp (-bb k * gr i) * rexp (-(bb k * (r - gr i)))) - c k * rexp (-bb k * gr i) = -(c k * rexp (-bb k * gr i) * bb k * (r - gr i)) + c k * rexp (-bb k * gr i) * … -/ ring
    rw [e]; refine (abs_add_le _ _).trans (add_le_add ?_ ((abs_sum_le_sum_abs _ _).trans (sum_le_sum fun k _=>?_)))
    --> ⊢ |(-((∑ k ∈ range 10, c k * ge i k * bb k) * (r - gr i)))| ≤ |∑ k ∈ range 10, c k * ge i k * bb k| * gh i
    · rw [abs_neg,abs_mul,abs_of_nonneg d]; /-> ⊢ |∑ k ∈ range 10, c k * ge i k * bb k| * (r - gr i) ≤ |∑ k ∈ range 10, c k * ge i k * bb k| * gh i -/ gcongr
    --> k : ℕ;  x✝ : k ∈ range 10
    --> ⊢ |c k * ge i k * (rexp (-(bb k * (r - gr i))) - 1 + bb k * (r - gr i))| ≤ |c k * ge i k| * (bb k * gh i) ^ 2
    have:=bbp k
    --> this : 0 < bb k
    rw [abs_mul]; /-> ⊢ |c k * ge i k| * |rexp (-(bb k * (r - gr i))) - 1 + bb k * (r - gr i)| ≤ |c k * ge i k| * (bb k * gh i) ^ 2 -/ refine mul_le_mul_of_nonneg_left ((K _ (by positivity)).trans (by gcongr)) (abs_nonneg _)
  --> c : ℕ → ℝ;  p : ¬i < 262143
  --> ⊢ |∑ k ∈ range 10, c k * rexp (-bb k * r) - ∑ k ∈ range 10, c k * ge i k| ≤ ∑ k ∈ range 10, |c k| * ge i k
  rw [←sum_sub_distrib]; refine (abs_sum_le_sum_abs _ _).trans (sum_le_sum fun k _=>?_)
  --> k : ℕ;  x✝ : k ∈ range 10  ⊢ |c k * rexp (-bb k * r) - c k * ge i k| ≤ |c k| * ge i k
  have:exp (-bb k*r) ≤ ge i k:=exp_le_exp.2 (by nlinarith [h.1,bbp k])
  rw [←mul_sub,abs_mul]; gcongr; rw [abs_le]; /-> ⊢ -ge i k ≤ rexp (-bb k * r) - ge i k ∧ rexp (-bb k * r) - ge i k ≤ ge i k -/ constructor <;> linarith [exp_pos (-bb k*r)]
lemma pee {X x e Y y f:ℝ} (h:|X-x| ≤ e) (k:|Y-y| ≤ f) : |X*Y-x*y| ≤ pe x e y f:=by
  rw [show X*Y-x*y=x*(Y-y)+(X-x)*y+(X-x)*(Y-y) by ring]
  have:0 ≤ e:=(abs_nonneg _).trans h
  refine (abs_add_three _ _ _).trans ?_; simp only [abs_mul,pe]; gcongr
def cp (a k:ℕ) (r:ℝ) := if k=0 then pot a r+gain a r else if k=1 then ES (cj a) r else if k=2 then -ES (cj a) r else if k=3 then -ES (cc a) r^2 else if k=4 then r else 1/r
lemma bsle (F:T.Facts) {i r} (hi:i<262144) (h:Cell i r) (p:0<r) (a:Fin 5) (k) : bs i a k ≤ cp a k r:=by
  have e (t):=abs_le.1 (enc h t a)
  --> e : ∀ (t : ℕ), -er t (↑a) i ≤ ES (co t ↑a) r - va t (↑a) i ∧ ES (co t ↑a) r - va t (↑a) i ≤ er t (↑a) i
  have m (t):=abs_le.1 (pee (enc h 0 a) (enc h t a))
  --> m : ∀ (t : ℕ), -pe (va 0 (↑a) i) (er 0 (↑a) i) (va t (↑a) i) (er t (↑a) i) ≤ ES (co 0 ↑a) r * ES (co t ↑a) r - va 0 (↑a) i * va t (↑a) i ∧ ES (co 0 ↑a) r * ES (co t ↑a) r - va 0 (↑a) i * va t (↑a) i ≤ pe (va 0 (↑a) i) (er 0 (↑a) i) (va t (↑a) i) (er t (↑a) i)
  have c0:cc a=co 0 a:=by ext k; /-> ⊢ cc (↑a) k = co 0 (↑a) k -/ simp [co]
  have c1:cj a=co 1 a:=by ext k; /-> ⊢ cj (↑a) k = co 1 (↑a) k -/ simp [co]
  unfold bs cp; split_ifs
  --> h✝ : k = 0
  --> ⊢ sl (↑a) i + dv (nm (↑a) i) i + va 3 (↑a) i - er 3 (↑a) i + pl 4 (↑a) i ≤ pot (↑a) r + gain (↑a) r
  · have E:pot a r+gain a r=(∑k∈range 8,cq a k*softCoulomb (1/√(ww+vv k)) r)+(ES (co 1 a) r+ES (co 0 a) r*ES (co 2 a) r-ZZ a)/r+ES (co 3 a) r+ES (co 0 a) r*ES (co 4 a) r:=by
      have:ES (co 2 a) r=zz a*ES (cc a) r+ES (dc (cc a)) r ∧ ES (co 3 a) r=ES (dc (cj a)) r/2 ∧ ES (co 4 a) r=ES (dc (dc (cc a))) r/2-zz a^2/8*ES (cc a) r:=by
        refine ⟨?_,?_,?_⟩ <;> simp [ES,co,dc,sum_range_succ] <;> ring
      rw [this.1,this.2.1,this.2.2,←c0,←c1,pot,gain]; ring
    have s:sl a i ≤ ∑k∈range 8,cq a k*softCoulomb (1/√(ww+vv k)) r:=by
      refine sum_le_sum fun k _=>minm _ ?_ ?_ <;> simp only [st,sfe]
      --> h✝ : k✝ = 0;  x✝ : k ∈ range 8
      --> ⊢ softCoulomb (1 / √(ww + vv k)) r ≤ softCoulomb (1 / √(ww + vv k)) (gr i)
      · exact softa (by positivity) (by unfold gr; positivity) h.1
      --> h✝ : k✝ = 0;  x✝ : k ∈ range 8
      --> ⊢ (if i < 262143 then softCoulomb (1 / √(ww + vv k)) (gr (i + 1)) else 0) ≤ softCoulomb (1 / √(ww + vv k)) r
      split_ifs with q
      --> q : i < 262143  ⊢ softCoulomb (1 / √(ww + vv k)) (gr (i + 1)) ≤ softCoulomb (1 / √(ww + vv k)) r
      · exact softa (by positivity) p.le (h.2 q)
      --> q : ¬i < 262143  ⊢ 0 ≤ softCoulomb (1 / √(ww + vv k)) r
      · exact softCoulomb_nonneg (by positivity) _
    have d:dv (nm a i) i ≤ nm a i/r:=by
      unfold dv; by_cases z:i=0
      --> z : i = 0
      --> ⊢ (if i = 0 then nm (↑a) i / gr (i + 1) else min (nm (↑a) i * (1 / gr i)) (nm (↑a) i * if i < 262143 then 1 / gr (i + 1) else 0)) ≤ nm (↑a) i / r
      · rw [if_pos z]; subst z; exact div_le_div_of_nonneg_left (F.1 a (by simp)).le p (h.2 (by simp))
      --> z : ¬i = 0
      --> ⊢ (if i = 0 then nm (↑a) i / gr (i + 1) else min (nm (↑a) i * (1 / gr i)) (nm (↑a) i * if i < 262143 then 1 / gr (i + 1) else 0)) ≤ nm (↑a) i / r
      rw [if_neg z,div_eq_mul_one_div _ r]
      --> ⊢ min (nm (↑a) i * (1 / gr i)) (nm (↑a) i * if i < 262143 then 1 / gr (i + 1) else 0) ≤ nm (↑a) i * (1 / r)
      refine minm _ (one_div_le_one_div_of_le ?_ h.1) ?_
      --> ⊢ 0 < gr i
      · have:(i:ℝ)<262144:=by exact_mod_cast hi
        have:0<272003-(i:ℝ):=by linarith
        unfold gr; /-> ⊢ 0 < 3 * (↑i / (272003 - ↑i)) ^ 2 -/ positivity
      --> ⊢ (if i < 262143 then 1 / gr (i + 1) else 0) ≤ 1 / r
      split_ifs with q
      --> q : i < 262143  ⊢ 1 / gr (i + 1) ≤ 1 / r
      · exact one_div_le_one_div_of_le p (h.2 q)
      --> q : ¬i < 262143  ⊢ 0 ≤ 1 / r
      · positivity
    have n:nm a i ≤ ES (co 1 a) r+ES (co 0 a) r*ES (co 2 a) r-ZZ a:=by unfold nm pl; /-> ⊢ va 1 (↑a) i - er 1 (↑a) i + (va 0 (↑a) i * va 2 (↑a) i - pe (va 0 (↑a) i) (er 0 (↑a) i) (va 2 (↑a) i) (er 2 (↑a) i)) - ZZ ↑a ≤ … -/ linarith [(e 1).1,(m 2).1]
    rw [E,pl]; /-> ⊢ … + (va 0 (↑a) i * va 4 (↑a) i - pe (va 0 (↑a) i) (er 0 (↑a) i) (va 4 (↑a) i) (er 4 (↑a) i)) ≤ ∑ k ∈ range 8, cq (↑a) k * softCoulomb (1 / √(ww + vv k)) r + (ES (co 1 ↑a) r + ES (co 0 ↑a) r * ES (co 2 ↑a) r - ZZ ↑a) / r + ES (co 3 ↑a) r + ES (co 0 ↑a) r * ES (co 4 ↑a) r -/ linarith [(e 3).1,(m 4).1,div_le_div_of_nonneg_right n p.le]
  --> h✝¹ : ¬k = 0;  h✝ : k = 1  ⊢ va 1 (↑a) i - er 1 (↑a) i ≤ ES (cj ↑a) r
  · rw [c1]; /-> ⊢ va 1 (↑a) i - er 1 (↑a) i ≤ ES (co 1 ↑a) r -/ linarith [(e 1).1]
  --> h✝² : ¬k = 0;  h✝¹ : ¬k = 1;  h✝ : k = 2  ⊢ -va 1 (↑a) i - er 1 (↑a) i ≤ -ES (cj ↑a) r
  · rw [c1]; /-> ⊢ -va 1 (↑a) i - er 1 (↑a) i ≤ -ES (co 1 ↑a) r -/ linarith [(e 1).2]
  --> h✝³ : ¬k = 0;  h✝² : ¬k = 1;  h✝¹ : ¬k = 2;  h✝ : k = 3
  --> ⊢ -va 0 (↑a) i ^ 2 - pe (va 0 (↑a) i) (er 0 (↑a) i) (va 0 (↑a) i) (er 0 (↑a) i) ≤ -ES (cc ↑a) r ^ 2
  · rw [c0]; /-> ⊢ -va 0 (↑a) i ^ 2 - pe (va 0 (↑a) i) (er 0 (↑a) i) (va 0 (↑a) i) (er 0 (↑a) i) ≤ -ES (co 0 ↑a) r ^ 2 -/ linarith [(m 0).2]
  --> h✝⁴ : ¬k = 0;  h✝³ : ¬k = 1;  h✝² : ¬k = 2;  h✝¹ : ¬k = 3;  h✝ : k = 4  ⊢ gr i ≤ r
  · exact h.1
  --> h✝⁵ : ¬k = 0;  h✝⁴ : ¬k = 1;  h✝³ : ¬k = 2;  h✝² : ¬k = 3;  h✝¹ : ¬k = 4;  h✝ : i < 262143
  --> ⊢ 1 / gr (i + 1) ≤ 1 / r
  · exact one_div_le_one_div_of_le p (h.2 ‹_›)
  --> h✝⁵ : ¬k = 0;  h✝⁴ : ¬k = 1;  h✝³ : ¬k = 2;  h✝² : ¬k = 3;  h✝¹ : ¬k = 4;  h✝ : ¬i < 262143
  --> ⊢ -1 ≤ 1 / r
  · linarith [one_div_pos.2 p]
inductive Inn (r:ℝ) : ℕ → Prop
  | leaf {n} : n<262144 → Cell n r → Inn r n
  | up {m n} : m<524286 → n=262144+m/2 → Inn r m → Inn r n
lemma TTle (F:T.Facts) {n r} (h:Inn r n) (p:0<r) (a:Fin 5) (k) : TT n a k ≤ cp a k r:=by
  induction h with
  --> l : n✝ < 262144;  c : Cell n✝ r  ⊢ TT n✝ (↑a) k ≤ cp (↑a) k r
  | leaf l c=>rw [TT,F.2.1,if_pos l]; /-> ⊢ bs n✝ (↑a) k ≤ cp (↑a) k r -/ exact bsle F l c p a k
  | @up m n l e _ ih=>
    --> m : ℕ;  l : m < 524286;  e : n = 262144 + m / 2;  a✝ : Inn r m;  ih : TT m (↑a) k ≤ cp (↑a) k r
    rw [TT,F.2.1,if_neg (by omega),if_pos (by omega)]
    --> ⊢ min (TT (2 * (n - 262144)) (↑a) k) (TT (2 * (n - 262144) + 1) (↑a) k) ≤ cp (↑a) k r
    rcases (by omega:2*(n-262144)=m ∨ 2*(n-262144)+1=m) with q|q <;> rw [q]
    --> q : 2 * (n - 262144) = m  ⊢ min (TT m (↑a) k) (TT (m + 1) (↑a) k) ≤ cp (↑a) k r
    exacts [min_le_of_left_le ih,min_le_of_right_le ih]
lemma Inn.split {r n} (h:Inn r n) (p:262144 ≤ n) : Inn r (2*(n-262144)) ∨ Inn r (2*(n-262144)+1):=by
  cases h with
  --> l : n < 262144;  c : Cell n r
  | leaf l c=>omega
  | @up m _ l e ih=>
    --> m : ℕ;  l : m < 524286;  ih : Inn r m;  e : n = 262144 + m / 2
    rcases (by omega:2*(n-262144)=m ∨ 2*(n-262144)+1=m) with q|q <;> rw [q] <;> simp [ih]
lemma innTop {r} (p:0 ≤ r) : ∃i<8,Inn r (524272+i):=by
  have K (t:ℕ):∀n,n<524280 → 524272 ≤ n+t → Inn r n → ∃i<8,Inn r (524272+i):=by
    induction t with
    --> ⊢ ∀ n < 524280, 524272 ≤ n + 0 → Inn r n → ∃ i < 8, Inn r (524272 + i)
    | zero=>intro n a b c; /-> n : ℕ;  a : n < 524280;  b : 524272 ≤ n + 0;  c : Inn r n -/ exact ⟨n-524272,by omega,by rwa [Nat.add_sub_cancel' (by omega)]⟩
    | succ t ih=>
      --> ih : ∀ n < 524280, 524272 ≤ n + t → Inn r n → ∃ i < 8, Inn r (524272 + i)
      --> ⊢ ∀ n < 524280, 524272 ≤ n + (t + 1) → Inn r n → ∃ i < 8, Inn r (524272 + i)
      intro n a b c; by_cases q:n<524272
      --> n : ℕ;  a : n < 524280;  b : 524272 ≤ n + (t + 1);  c : Inn r n;  q : n < 524272
      · exact ih (262144+n/2) (by omega) (by omega) (.up (by omega) rfl c)
      --> n : ℕ;  a : n < 524280;  b : 524272 ≤ n + (t + 1);  c : Inn r n;  q : ¬n < 524272
      · exact ih n a (by omega) c
  have:∃i<262144,Cell i r:=by
    rcases le_total (gr 262143) r with q|q
    --> q : gr 262143 ≤ r
    · exact ⟨262143,by simp,q,by simp⟩
    --> q : r ≤ gr 262143
    obtain ⟨i,a,b,c⟩:=cover gr (r:=r) (by simpa [gr]) 262142 q
    --> i : ℕ;  a : i < 262142 + 1;  b : gr i ≤ r;  c : r ≤ gr (i + 1)
    exact ⟨i,by omega,b,fun _=>c⟩
  obtain ⟨i,a,b⟩:=this
  --> i : ℕ;  a : i < 262144;  b : Cell i r
  exact K 524272 i (by omega) (by omega) (.leaf a b)
end
end

-- Module S
def S.Facts : Prop :=
  (∀ «i» : ℕ, «i» < (32768 : ℕ) → ((Numerics.«walk» (100 : ℕ) (Numerics.«rt» «i») ((524272 : ℕ) + («i» % (8 : ℕ))) ((524272 : ℕ) + ((«i» / (8 : ℕ)) % (8 : ℕ))) ((524272 : ℕ) + ((«i» / (64 : ℕ)) % (8 : ℕ))) ((524272 : ℕ) + ((«i» / (512 : ℕ)) % (8 : ℕ))) ((524272 : ℕ) + («i» / (4096 : ℕ)))) = (1 : ℕ))) ∧
  True
section
noncomputable section
open QM Numerics Finset Real
lemma invle {i r:ℝ} (p:0 < i) (q:0<r) (h:i ≤ 1/r) : r ≤ 1/i:=(le_one_div p q).1 h
lemma cule {x A B:Space} (ha:x≠A) (hb:x≠B) {l i m j d:ℝ} (h1:l ≤ ‖x-A‖) (h2:i ≤ 1/‖x-A‖) (h3:m ≤ ‖x-B‖) (h4:j ≤ 1/‖x-B‖) (z:0 ≤ d) (h5:d ≤ ‖A-B‖) :
    -1 ≤ ∑k,dir A k x*dir B k x ∧ ∑k,dir A k x*dir B k x ≤ cu l i m j d-1:=by
  have a:=dirsq ha; have b:=dirsq hb
  --> a : dir A 0 x ^ 2 + dir A 1 x ^ 2 + dir A 2 x ^ 2 = 1
  --> b : dir B 0 x ^ 2 + dir B 1 x ^ 2 + dir B 2 x ^ 2 = 1
  have s:0 ≤ ∑k,(dir A k x+dir B k x)^2:=by positivity
  have t:0 ≤ ∑k,(dir A k x-dir B k x)^2:=by positivity
  have u:∑k,dir A k x*dir B k x ≤ 1:=by simp only [Fin.sum_univ_three] at *; /-> s : 0 ≤ (dir A 0 x + dir B 0 x) ^ 2 + (dir A 1 x + dir B 1 x) ^ 2 + (dir A 2 x + dir B 2 x) ^ 2;  t : 0 ≤ (dir A 0 x - dir B 0 x) ^ 2 + (dir A 1 x - dir B 1 x) ^ 2 + (dir A 2 x - dir B 2 x) ^ 2  ⊢ dir A 0 x * dir B 0 x + dir A 1 x * dir B 1 x + dir A 2 x * dir B 2 x ≤ 1 -/ linarith
  refine ⟨by simp only [Fin.sum_univ_three] at *; linarith,?_⟩
  --> ⊢ ∑ k, dir A k x * dir B k x ≤ cu l i m j d - 1
  have p:=norm_sub_pos_iff.2 ha; have q:=norm_sub_pos_iff.2 hb
  --> p : 0 < ‖x - A‖;  q : 0 < ‖x - B‖
  have e:2*(1-∑k,dir A k x*dir B k x)*‖x-A‖*‖x-B‖=‖A-B‖^2-(‖x-A‖-‖x-B‖)^2:=by
    rw [sub_sq]; simp only [nsq,Fin.sum_univ_three,dir,PiLp.sub_apply]; field_simp; ring
  clear a b s t
  generalize ∑k,dir A k x*dir B k x=c at *
  --> c : ℝ;  u : c ≤ 1;  e : 2 * (1 - c) * ‖x - A‖ * ‖x - B‖ = ‖A - B‖ ^ 2 - (‖x - A‖ - ‖x - B‖) ^ 2
  --> ⊢ c ≤ cu l i m j d - 1
  generalize ‖x-A‖=r at *; generalize ‖x-B‖=s at *
  --> r : ℝ;  h1 : l ≤ r;  h2 : i ≤ 1 / r;  p : 0 < r;  s : ℝ;  h3 : m ≤ s;  h4 : j ≤ 1 / s;  q : 0 < s
  --> e : 2 * (1 - c) * r * s = ‖A - B‖ ^ 2 - (r - s) ^ 2
  unfold cu; split_ifs with h
  swap; /-> h : ¬(0 < i ∧ 0 < j)  ⊢ c ≤ 2 - 1 -/ linarith
  --> h : 0 < i ∧ 0 < j  ⊢ c ≤ max 0 (2 - max 0 (d ^ 2 - max (1 / i - m) (1 / j - l) ^ 2) * i * j / 2) - 1
  obtain ⟨hi,hj⟩:=h
  --> hi : 0 < i;  hj : 0 < j
  have a:=invle hi p h2; have b:=invle hj q h4
  --> a : r ≤ 1 / i;  b : s ≤ 1 / j
  have w:(r-s)^2 ≤ (max (1/i-m) (1/j-l))^2:=sq_le_sq' (by linarith [le_max_right (1/i-m) (1/j-l)]) (by linarith [le_max_left (1/i-m) (1/j-l)])
  have c0:0 ≤ 1-c:=by linarith
  have v:max 0 (d^2-(max (1/i-m) (1/j-l))^2) ≤ 2*(1-c)*r*s:=max_le (by positivity) (by linarith [pow_le_pow_left₀ z h5 2])
  have:max 0 (d^2-(max (1/i-m) (1/j-l))^2)*i*j ≤ 2*(1-c):=calc
    _ ≤ 2*(1-c)*r*s*(1/r)*(1/s):=by gcongr
    _=_:=by field_simp
  rw [le_sub_iff_add_le]; /-> ⊢ c + 1 ≤ max 0 (2 - max 0 (d ^ 2 - max (1 / i - m) (1 / j - l) ^ 2) * i * j / 2) -/ exact le_max_of_le_right (by linarith)
lemma btw (c:ℝ) {l x h:ℝ} (a:l ≤ x) (b:x ≤ h) : min (c*l) (c*h) ≤ c*x ∧ c*x ≤ max (c*l) (c*h) := …  -- left out, as it's much like another proof
lemma pmle {c C l x h m y k:ℝ} (a:l ≤ x) (b:x ≤ h) (d:m ≤ y) (e:y ≤ k) (f:-1 ≤ c ∧ c ≤ C-1) : x*y*c ≤ pm C l h m k:=by
  have t:=btw y a b
  --> t : min (y * l) (y * h) ≤ y * x ∧ y * x ≤ max (y * l) (y * h)
  simp only [mul_comm y] at t
  --> t : min (l * y) (h * y) ≤ x * y ∧ x * y ≤ max (l * y) (h * y)
  have v:=(min_le_min (btw l d e).1 (btw h d e).1).trans t.1
  --> v : min (min (l * m) (l * k)) (min (h * m) (h * k)) ≤ x * y
  have u:=t.2.trans (max_le_max (btw l d e).2 (btw h d e).2)
  --> u : x * y ≤ max (max (l * m) (l * k)) (max (h * m) (h * k))
  refine (btw (x*y) f.1 f.2).2.trans (max_le_max (by linarith) ?_)
  --> ⊢ x * y * (C - 1) ≤ max ((C - 1) * max (max (l * m) (l * k)) (max (h * m) (h * k))) ((C - 1) * min (min (l * m) (l * k)) (min (h * m) (h * k)))
  rw [mul_comm (x*y),max_comm]; /-> ⊢ (C - 1) * (x * y) ≤ max … ((C - 1) * max (max (l * m) (l * k)) (max (h * m) (h * k))) -/ exact (btw _ v u).2
def Good (R:Fin 5 → Space) (x:Space) := 0<1-∑a:Fin 5,ER (cc a) (R a) x^2 ∧
  ∑k,(∑a:Fin 5,ER (cj a) (R a) x*dir (R a) k x)^2 ≤ 2*(1-∑a:Fin 5,ER (cc a) (R a) x^2)*(∑a:Fin 5,pot a ‖x-R a‖+∑a:Fin 5,gain a ‖x-R a‖-par 1)
lemma if1 {p:Prop} [Decidable p] (h:(if p then 1 else 0:ℕ)=1) : p:=by simpa using h
lemma lfok (F:T.Facts) {R x} (g:Geo R) (hx:∀a,x≠R a) {n0 n1 n2 n3 n4} (I:∀a:Fin 5,Inn ‖x-R a‖ (pk a n0 n1 n2 n3 n4)) (h:lf n0 n1 n2 n3 n4=1) : Good R x:=by
  obtain ⟨w,p,s⟩:=if1 h
  --> w : 0 < 1 + ∑ a ∈ range 5, TT (pk a n0 n1 n2 n3 n4) a 3
  --> p : 0 < ∑ a ∈ range 5, TT (pk a n0 n1 n2 n3 n4) a 0 - par 1
  --> s : ∑ a ∈ range 5, (max (TT (pk a n0 n1 n2 n3 n4) a 1 ^ 2) (TT (pk a n0 n1 n2 n3 n4) a 2 ^ 2) + 2 * ∑ b ∈ range 5, if b < a then pr a b (pk a n0 n1 n2 n3 n4) (pk b n0 n1 n2 n3 n4) else 0) < 2 * (1 + ∑ a ∈ range 5, TT (pk a n0 n1 n2 n3 n4) a 3) * (∑ a ∈ range 5, TT (pk a n0 n1 n2 n3 n4) a 0 - par 1)
  simp only [sum_range] at w p s
  --> w : 0 < 1 + ∑ i, TT (pk (↑i) n0 n1 n2 n3 n4) (↑i) 3
  --> p : 0 < ∑ i, TT (pk (↑i) n0 n1 n2 n3 n4) (↑i) 0 - par 1
  --> s : ∑ i, (max (TT (pk (↑i) n0 n1 n2 n3 n4) (↑i) 1 ^ 2) (TT (pk (↑i) n0 n1 n2 n3 n4) (↑i) 2 ^ 2) + 2 * ∑ i_1, if ↑i_1 < ↑i then pr (↑i) (↑i_1) (pk (↑i) n0 n1 n2 n3 n4) (pk (↑i_1) n0 n1 n2 n3 n4) else 0) < 2 * (1 + ∑ i, TT (pk (↑i) n0 n1 n2 n3 n4) (↑i) 3) * (∑ i, TT (pk (↑i) n0 n1 n2 n3 n4) (↑i) 0 - par 1)
  obtain ⟨n,hn⟩:∃n:Fin 5 → ℕ,∀a:Fin 5,pk a n0 n1 n2 n3 n4=n a:=⟨_,fun _=>rfl⟩
  simp only [hn] at w p s I
  --> w : 0 < 1 + ∑ x, TT (n x) (↑x) 3;  p : 0 < ∑ x, TT (n x) (↑x) 0 - par 1
  --> s : ∑ x, (max (TT (n x) (↑x) 1 ^ 2) (TT (n x) (↑x) 2 ^ 2) + 2 * ∑ x_1, if ↑x_1 < ↑x then pr (↑x) (↑x_1) (n x) (n x_1) else 0) < 2 * (1 + ∑ x, TT (n x) (↑x) 3) * (∑ x, TT (n x) (↑x) 0 - par 1)
  --> I : ∀ (a : Fin 5), Inn ‖x - R a‖ (n a)
  have t (a k):=TTle F (I a) (norm_sub_pos_iff.2 (hx a)) a k
  --> t : ∀ (a : Fin 5) (k : ℕ), TT (n a) (↑a) k ≤ cp (↑a) k ‖x - R a‖
  have W:∑a:Fin 5,TT (n a) a 3 ≤  -∑a:Fin 5,ER (cc a) (R a) x^2:=by rw [←sum_neg_distrib]; /-> ⊢ ∑ a, TT (n a) (↑a) 3 ≤ ∑ x_1, -ER (cc ↑x_1) (R x_1) x ^ 2 -/ exact sum_le_sum fun a _=>t a 3
  have G:∑a:Fin 5,TT (n a) a 0 ≤ ∑a:Fin 5,pot a ‖x-R a‖+∑a:Fin 5,gain a ‖x-R a‖:=by rw [←sum_add_distrib]; /-> ⊢ ∑ a, TT (n a) (↑a) 0 ≤ ∑ x_1, (pot ↑x_1 ‖x - R x_1‖ + gain ↑x_1 ‖x - R x_1‖) -/ exact sum_le_sum fun a _=>t a 0
  have l (a:Fin 5):TT (n a) a 1 ≤ ER (cj a) (R a) x:=t a 1
  have u (a:Fin 5):ER (cj a) (R a) x ≤  -TT (n a) a 2:=le_neg.1 (t a 2)
  refine ⟨by linarith,le_trans ?_ (s.le.trans (mul_le_mul (by linarith) (by linarith) p.le (by linarith)))⟩
  --> ⊢ ∑ k, (∑ a, ER (cj ↑a) (R a) x * dir (R a) k x) ^ 2 ≤ ∑ x, (max (TT (n x) (↑x) 1 ^ 2) (TT (n x) (↑x) 2 ^ 2) + 2 * ∑ x_1, if ↑x_1 < ↑x then pr (↑x) (↑x_1) (n x) (n x_1) else 0)
  have E (j:Fin 5 → ℝ) (d:Fin 5 → Fin 3 → ℝ):∑k,(∑a,j a*d a k)^2=∑a,(j a^2*(d a 0^2+d a 1^2+d a 2^2)+2*∑b:Fin 5,if b.val<a.val then j a*j b*∑k,d a k*d b k else 0):=by
    simp only [Fin.sum_univ_five,Fin.sum_univ_three]; simp; ring
  rw [E]; refine sum_le_sum fun a _=>add_le_add ?_ (mul_le_mul_of_nonneg_left (sum_le_sum fun b _=>?_) (by simp))
  --> a : Fin 5;  x✝ : a ∈ univ
  --> ⊢ ER (cj ↑a) (R a) x ^ 2 * (dir (R a) 0 x ^ 2 + dir (R a) 1 x ^ 2 + dir (R a) 2 x ^ 2) ≤ max (TT (n a) (↑a) 1 ^ 2) (TT (n a) (↑a) 2 ^ 2)
  · rw [dirsq (hx a),mul_one]; rcases le_total 0 (ER (cj a) (R a) x) with z|z
    --> z : 0 ≤ ER (cj ↑a) (R a) x
    --> ⊢ ER (cj ↑a) (R a) x ^ 2 ≤ max (TT (n a) (↑a) 1 ^ 2) (TT (n a) (↑a) 2 ^ 2)
    · exact le_max_of_le_right (by nlinarith only [z,u a])
    --> z : ER (cj ↑a) (R a) x ≤ 0
    --> ⊢ ER (cj ↑a) (R a) x ^ 2 ≤ max (TT (n a) (↑a) 1 ^ 2) (TT (n a) (↑a) 2 ^ 2)
    · exact le_max_of_le_left (by nlinarith only [z,l a])
  --> a : Fin 5;  x✝¹ : a ∈ univ;  b : Fin 5;  x✝ : b ∈ univ
  --> ⊢ (if ↑b < ↑a then ER (cj ↑a) (R a) x * ER (cj ↑b) (R b) x * ∑ k, dir (R a) k x * dir (R b) k x else 0) ≤ if ↑b < ↑a then pr (↑a) (↑b) (n a) (n b) else 0
  split_ifs
  --> h✝ : ↑b < ↑a
  --> ⊢ ER (cj ↑a) (R a) x * ER (cj ↑b) (R b) x * ∑ k, dir (R a) k x * dir (R b) k x ≤ pr (↑a) (↑b) (n a) (n b)
  · exact pmle (l a) (u a) (l b) (u b) (cule (hx a) (hx b) (t a 4) (t a 5) (t b 4) (t b 5) (g a b).1 (g a b).2.1)
  --> h✝ : ¬↑b < ↑a  ⊢ 0 ≤ 0
  · rfl
lemma xlok (F:T.Facts) {R x} (g:Geo R) (hx:∀a,x≠R a) (a b:Fin 5) {n m} (i:Inn ‖x-R a‖ n) (j:Inn ‖x-R b‖ m) (h:xl a b n m=1) : False:=by
  have p:=norm_sub_pos_iff.2 (hx a); have q:=norm_sub_pos_iff.2 (hx b)
  --> p : 0 < ‖x - R a‖;  q : 0 < ‖x - R b‖
  obtain ⟨z,h⟩:=if1 h
  --> z : 0 < TT n (↑a) 5
  --> h : 1 / TT n (↑a) 5 + dhi ↑a ↑b < TT m (↑b) 4 ∨ 0 < TT m (↑b) 5 ∧ 1 / TT n (↑a) 5 + 1 / TT m (↑b) 5 < dlo ↑a ↑b
  have u:=invle z p (TTle F i p a 5)
  --> u : ‖x - R a‖ ≤ 1 / TT n (↑a) 5
  obtain ⟨-,l,k,-⟩:=g a b
  --> l : dlo ↑a ↑b ≤ ‖R a - R b‖;  k : ‖R a - R b‖ ≤ dhi ↑a ↑b
  rcases h with h|⟨z,h⟩
  --> h : 1 / TT n (↑a) 5 + dhi ↑a ↑b < TT m (↑b) 4
  · have:TT m b 4 ≤ ‖x-R b‖:=TTle F j q b 4
    linarith [norm_sub_le_norm_sub_add_norm_sub x (R a) (R b)]
  --> z : 0 < TT m (↑b) 5;  h : 1 / TT n (↑a) 5 + 1 / TT m (↑b) 5 < dlo ↑a ↑b
  · linarith [invle z q (TTle F j q b 5),norm_sub_le_norm_sub_add_norm_sub (R a) x (R b),norm_sub_rev x (R a)]
attribute [local irreducible] pk in
lemma walkok (F:T.Facts) {R x} (g:Geo R) (hx:∀a,x≠R a) (f) : ∀p n0 n1 n2 n3 n4,walk f p n0 n1 n2 n3 n4=1 → (∀a:Fin 5,Inn ‖x-R a‖ (pk a n0 n1 n2 n3 n4)) → Good R x:=by
  induction f with
  --> ⊢ ∀ (p n0 n1 n2 n3 n4 : ℕ), walk 0 p n0 n1 n2 n3 n4 = 1 → …
  | zero=>intro p n0 n1 n2 n3 n4 h; rw [walk] at h; /-> p n0 n1 n2 n3 n4 : ℕ -/ simp at h
  | succ f ih=>
    --> ih : ∀ (p n0 n1 n2 n3 n4 : ℕ), walk f p n0 n1 n2 n3 n4 = 1 → (∀ (a : Fin 5), Inn ‖x - R a‖ (pk (↑a) n0 n1 n2 n3 n4)) → Good R x
    --> ⊢ ∀ (p n0 n1 n2 n3 n4 : ℕ), walk (f + 1) p n0 n1 n2 n3 n4 = 1 → …
    intro p n0 n1 n2 n3 n4 h I
    --> p n0 n1 n2 n3 n4 : ℕ;  h : walk (f + 1) p n0 n1 n2 n3 n4 = 1
    --> I : ∀ (a : Fin 5), Inn ‖x - R a‖ (pk (↑a) n0 n1 n2 n3 n4)
    rw [walk,if_neg (by omega)] at h
    by_cases s:sd p<5
    --> s : sd p < 5
    · rw [if_pos s] at h
      --> h : (if hn ≤ pk (sd p) n0 n1 n2 n3 n4 ∧ walk (f + 1 - 1) (ch 0 p) (kid (sd p) 0 n0 0) (kid (sd p) 1 n1 0) (kid (sd p) 2 n2 0) (kid (sd p) 3 n3 0) (kid (sd p) 4 n4 0) = 1 ∧ walk (f + 1 - 1) (ch 1 p) (kid (sd p) 0 n0 1) (kid (sd p) 1 n1 1) (kid (sd p) 2 n2 1) (kid (sd p) 3 n3 1) (kid (sd p) 4 n4 1) = 1 then 1 else 0) = 1
      obtain ⟨z,l,r⟩:=if1 h
      --> z : hn ≤ pk (sd p) n0 n1 n2 n3 n4
      --> l : walk (f + 1 - 1) (ch 0 p) (kid (sd p) 0 n0 0) (kid (sd p) 1 n1 0) (kid (sd p) 2 n2 0) (kid (sd p) 3 n3 0) (kid (sd p) 4 n4 0) = 1
      --> r : walk (f + 1 - 1) (ch 1 p) (kid (sd p) 0 n0 1) (kid (sd p) 1 n1 1) (kid (sd p) 2 n2 1) (kid (sd p) 3 n3 1) (kid (sd p) 4 n4 1) = 1
      rw [F.2.1] at z
      --> z : 262144 ≤ pk (sd p) n0 n1 n2 n3 n4
      have K (t) (k:Inn ‖x-R ⟨_,s⟩‖ (2*(pk (sd p) n0 n1 n2 n3 n4-262144)+t)) (a:Fin 5):Inn ‖x-R a‖ (pk a (kid (sd p) 0 n0 t) (kid (sd p) 1 n1 t) (kid (sd p) 2 n2 t) (kid (sd p) 3 n3 t) (kid (sd p) 4 n4 t)):=by
        have e (f:ℕ → ℕ → ℕ):pk a (f 0 n0) (f 1 n1) (f 2 n2) (f 3 n3) (f 4 n4)=f a (pk a n0 n1 n2 n3 n4):=by fin_cases a <;> simp [pk]
        rw [e fun a n=>kid (sd p) a n t,kid,F.2.1]; split_ifs with q
        --> q : sd p = ↑a  ⊢ Inn ‖x - R a‖ (2 * (pk (↑a) n0 n1 n2 n3 n4 - 262144) + t)
        · obtain rfl:⟨_,s⟩=a:=Fin.ext q
          --> e : ∀ (f : ℕ → ℕ → ℕ), pk (↑⟨sd p, s⟩) (f 0 n0) (f 1 n1) (f 2 n2) (f 3 n3) (f 4 n4) = f (↑⟨sd p, s⟩) (pk (↑⟨sd p, s⟩) n0 n1 n2 n3 n4)
          --> q : sd p = ↑⟨sd p, s⟩  ⊢ Inn ‖x - R ⟨sd p, s⟩‖ (2 * (pk (↑⟨sd p, s⟩) n0 n1 n2 n3 n4 - 262144) + t)
          exact k
        --> q : ¬sd p = ↑a  ⊢ Inn ‖x - R a‖ (pk (↑a) n0 n1 n2 n3 n4)
        · exact I a
      rcases (I ⟨_,s⟩).split z with k|k
      --> k : Inn ‖x - R ⟨sd p, s⟩‖ (2 * (pk (↑⟨sd p, s⟩) n0 n1 n2 n3 n4 - 262144))
      exacts [ih _ _ _ _ _ _ l (K 0 (by rw [add_zero]; exact k)),ih _ _ _ _ _ _ r (K 1 k)]
    --> s : ¬sd p < 5
    rw [if_neg s] at h; by_cases q:sd p=5
    --> h : (if sd p = 5 then lf n0 n1 n2 n3 n4 else xl (sd p / 5 % 5) (sd p % 5) (pk (sd p / 5 % 5) n0 n1 n2 n3 n4) (pk (sd p % 5) n0 n1 n2 n3 n4)) = 1
    --> q : sd p = 5
    · rw [if_pos q] at h; /-> h : lf n0 n1 n2 n3 n4 = 1 -/ exact lfok F g hx I h
    --> h : (if sd p = 5 then lf n0 n1 n2 n3 n4 else xl (sd p / 5 % 5) (sd p % 5) (pk (sd p / 5 % 5) n0 n1 n2 n3 n4) (pk (sd p % 5) n0 n1 n2 n3 n4)) = 1
    --> q : ¬sd p = 5
    · rw [if_neg q] at h; /-> h : xl (sd p / 5 % 5) (sd p % 5) (pk (sd p / 5 % 5) n0 n1 n2 n3 n4) (pk (sd p % 5) n0 n1 n2 n3 n4) = 1 -/ exact (xlok F g hx ⟨sd p/5%5,by omega⟩ ⟨sd p%5,by omega⟩ (I _) (I _) h).elim
set_option maxRecDepth 100000 in
lemma pw (F:T.Facts) (h:S.Facts) {R} (g:Geo R) : PW R (fun x=>∑a:Fin 5,pot a ‖x-R a‖) (par 1):=by
  intro x hx
  --> x : Space;  hx : ∀ (a : Fin 5), x ≠ R a
  --> ⊢ 0 < 1 - ∑ a, ER (cc ↑a) (R a) x ^ 2 ∧ ∑ k, (∑ a, ER (cj ↑a) (R a) x * dir (R a) k x) ^ 2 ≤ 2 * (1 - ∑ a, ER (cc ↑a) (R a) x ^ 2) * ((fun x => ∑ a, pot ↑a ‖x - R a‖) x + ∑ a, gain ↑a ‖x - R a‖ - par 1)
  choose n l I using fun a=>innTop (norm_nonneg (x-R a))
  --> n : Fin 5 → ℕ;  l : ∀ (a : Fin 5), n a < 8;  I : ∀ (a : Fin 5), Inn ‖x - R a‖ (524272 + n a)
  obtain ⟨i,p,a,b,c,d,e⟩:∃i,i<32768 ∧ i%8=n 0 ∧ i/8%8=n 1 ∧ i/64%8=n 2 ∧ i/512%8=n 3 ∧ i/4096=n 4:=by
    have:=l 0;have:=l 1;have:=l 2;have:=l 3;have:=l 4
    --> this✝³ : n 0 < 8;  this✝² : n 1 < 8;  this✝¹ : n 2 < 8;  this✝ : n 3 < 8;  this : n 4 < 8
    exact ⟨n 0+8*(n 1+8*(n 2+8*(n 3+8*n 4))),by refine ⟨?_,?_,?_,?_,?_,?_⟩ <;> omega⟩
  have w:=h.1 i p
  --> w : walk 100 (rt i) (524272 + i % 8) (524272 + i / 8 % 8) (524272 + i / 64 % 8) (524272 + i / 512 % 8) (524272 + i / 4096) = 1
  rw [a,b,c,d,e] at w
  --> w : walk 100 (rt i) (524272 + n 0) (524272 + n 1) (524272 + n 2) (524272 + n 3) (524272 + n 4) = 1
  clear h
  generalize (524272:ℕ)=M at w I
  --> M : ℕ;  w : walk 100 (rt i) (M + n 0) (M + n 1) (M + n 2) (M + n 3) (M + n 4) = 1
  --> I : ∀ (a : Fin 5), Inn ‖x - R a‖ (M + n a)
  refine walkok F g hx _ _ _ _ _ _ _ w fun k=>?_
  --> k : Fin 5  ⊢ Inn ‖x - R k‖ (pk (↑k) (M + n 0) (M + n 1) (M + n 2) (M + n 3) (M + n 4))
  fin_cases k
  --> ⊢ Inn ‖x - R ((fun i => i) ⟨0, ⋯⟩)‖ (pk (↑((fun i => i) ⟨0, ⋯⟩)) (M + n 0) (M + n 1) (M + n 2) (M + n 3) (M + n 4))
  exacts [I 0,I 1,I 2,I 3,I 4]
end
end

-- Module U
def U.Facts : Prop :=
  (∀ «s» : ℕ, «s» < (2 : ℕ) → (∀ «i» : ℕ, «i» < (6 : ℕ) → ((0 : ℝ) < (Numerics.«uW» «s» «i» «i»)))) ∧
  (∀ «a» : ℕ, «a» < (5 : ℕ) → ((∑ «k» ∈ Finset.range (3 : ℕ), (((Numerics.«uR» «a» «k») - (Numerics.«XX» «a» «k»)) ^ (2 : ℕ))) < (0.0225 : ℝ))) ∧
  True
section
noncomputable section
open QM Numerics Finset Real
def ub (p:ℕ) := gto (ua p) (.toLp 2 fun k=>ux p k) ![0,0,0]
lemma uap (p) : 0<ua p:=exp_pos _
lemma uapp (p q) : 0<ua p+ua q:=add_pos (uap p) (uap q)
@[fun_prop] lemma ubt (p) : Trial (ub p):=by have:=uap p; unfold ub; /-> this : 0 < ua p  ⊢ Trial (gto (ua p) (WithLp.toLp 2 fun k => ux p ↑k) ![0, 0, 0]) -/ fun_prop (disch:=positivity)
def RR (a:ℕ) : Space:= !₂[uR a 0,uR a 1,uR a 2]
lemma uSe (p q) : ∫y,ub p y*ub q y=uS p q:=by
  unfold ub; rw [gto_overlap (uapp p q)]; /-> ⊢ ∏ k, qm_overlap (ua p) ((WithLp.toLp 2 fun k => ux p ↑k).ofLp k) (![0, 0, 0] k) (ua q) ((WithLp.toLp 2 fun k => ux q ↑k).ofLp k) (![0, 0, 0] k) = uS p q -/ simp [uS,o1,prod_range_succ,Fin.prod_univ_three]
lemma uVe (p q a) : ∫y,1/‖y-RR a‖*(ub p y*ub q y)=uV p q a:=by
  unfold ub; rw [gto_coulomb (uapp p q)]
  --> ⊢ (2 * π / (ua p + ua q) * hermiteSum (ua p) (WithLp.toLp 2 fun k => ux p ↑k) ![0, 0, 0] (ua q) (WithLp.toLp 2 fun k => ux q ↑k) ![0, 0, 0] fun t => hermiteCoulomb 0 (ua p + ua q) t (productCentre (ua p) (WithLp.toLp 2 fun k => ux p ↑k) (ua q) (WithLp.toLp 2 fun k => ux q ↑k) - RR a)) = uV p q a
  simp [hermiteSum,hermiteCoulomb_zero,uV,uK,uc,RR,productCentre,prod_range_succ,sum_range_succ,mul_assoc]
lemma uGe (p q r s) : ∫y,∫z,ub p y*ub q y*(ub r z*ub s z)/‖y-z‖=uG p q r s:=by
  unfold ub; rw [gto_repulsion (uapp p q) (uapp r s)]
  simp [hermiteSum,hermiteCoulomb_zero,uG,uK,uc,productCentre,prod_range_succ,sum_range_succ,mul_assoc]
lemma uHe (p q) : form₁ (fun y=> -((nucleiOf 5 ZZ uR).map fun n=>n.1/‖y-n.2‖).sum) (ub p) (ub q)=uH p q:=by
  have e (y:Space): -((nucleiOf 5 ZZ uR).map fun n=>n.1/‖y-n.2‖).sum*(ub p y*ub q y)= -∑a∈range 5,ZZ a*(1/‖y-RR a‖*(ub p y*ub q y)):=by
    rw [sum_nucleiOf,neg_mul,sum_mul]; congr 1; /-> ⊢ ∑ i ∈ range 5, (ZZ i, !₂[uR i 0, uR i 1, uR i 2]).1 / ‖y - (ZZ i, !₂[uR i 0, uR i 1, uR i 2]).2‖ * (ub p y * ub q y) = … -/ exact sum_congr rfl fun _ _=>by simp only [RR]; /-> x✝ : x✝¹ ∈ range 5  ⊢ ZZ x✝¹ / ‖y - !₂[uR x✝¹ 0, uR x✝¹ 1, uR x✝¹ 2]‖ * (ub p y * ub q y) = ZZ x✝¹ * (1 / ‖y - !₂[uR x✝¹ 0, uR x✝¹ 1, uR x✝¹ 2]‖ * (ub p y * ub q y)) -/ ring
  simp only [form₁,e,←sub_eq_add_neg,←sum_div]
  --> ⊢ ∫ (x : Space), (∑ i, pd (unit i) (ub p) x * pd (unit i) (ub q) x) / 2 - ∑ a ∈ range 5, ZZ a * (1 / ‖x - RR a‖ * (ub p x * ub q x)) = uH p q
  rw [integral_sub (by fun_prop) (by fun_prop),integral_div,integral_finsetSum _ (fun _ _=>by fun_prop),integral_finsetSum _ (fun _ _=>by fun_prop)]
  --> ⊢ (∑ i, ∫ (a : Space), pd (unit i) (ub p) a * pd (unit i) (ub q) a) / 2 - ∑ i ∈ range 5, ∫ (a : Space), ZZ i * (1 / ‖a - RR i‖ * (ub p a * ub q a)) = uH p q
  simp only [integral_const_mul,uVe,uH]; congr 2
  --> ⊢ ∑ i, … = ∑ k ∈ range 3, ∏ j ∈ range 3, if j = k then k1 p q j else o1 p q j
  simp only [ub,gto_slopes (uapp p q)]
  --> ⊢ (∑ i, ∏ x, if x = i then qm_slopes (ua p) (ux p ↑x) (![0, 0, 0] x) (ua q) (ux q ↑x) (![0, 0, 0] x) else qm_overlap (ua p) (ux p ↑x) (![0, 0, 0] x) (ua q) (ux q ↑x) (![0, 0, 0] x)) = …
  simp [Fin.sum_univ_three,Fin.prod_univ_three,sum_range_succ,prod_range_succ,k1,o1]
lemma upper (h:U.Facts) : ∃R:Fin 5→Space,(∀a,‖R a-sites a‖≤0.15) ∧ energyAt R≤upp:=by
  refine ⟨fun a=>RR a,fun a=>?_,?_⟩
  --> a : Fin 5  ⊢ ‖(fun a => RR ↑a) a - sites a‖ ≤ 0.15
  · have s (a:Fin 5) (k:Fin 3):sites a k=XX a k:=by fin_cases a <;> fin_cases k <;> simp [sites,XX]
    have:‖RR a-sites a‖^2<0.0225:=by simpa [EuclideanSpace.norm_sq_eq,Fin.sum_univ_three,sum_range_succ,s,RR] using h.2.1 a (by simp)
    nlinarith
  --> ⊢ (energyAt fun a => RR ↑a) ≤ upp
  have O (s) (l:s<2) (n) (k:n≤6):Orbitals n (combine NB ub (uU s)):=orbitals_of_gramSchmidt (fun p _=>ubt p) uS (uC s) (uW s) (fun p _ q _=>uSe p q) (fun j _ i _=>by rw [uW]) (fun i p=>by rw [uU]) (fun i _=>h.1 s (by simpa using l) i (by first | omega | (simp; omega)))
  have a:=O 0 (by simp) 6 le_rfl; have b:=O 1 (by simp) 5 (by simp)
  --> a : Orbitals 6 (combine NB ub (uU 0));  b : Orbitals 5 (combine NB ub (uU 1))
  obtain ⟨t,P,n⟩:=occupy_spec (N:=11) a b rfl
  --> t : Trial (occupy 11 6 (combine NB ub (uU 0)) (combine NB ub (uU 1)))
  --> P : Pauli 6 (occupy 11 6 (combine NB ub (uU 0)) (combine NB ub (uU 1)))
  --> n : ∫ (x : Config 11), occupy 11 6 (combine NB ub (uU 0)) (combine NB ub (uU 1)) x ^ 2 = 1
  have E:=(elements_molecule 11 6 (nucleiOf 5 ZZ uR)).density (fun p _=>ubt p) (P:=uP) (Q:=uQ) a b rfl (fun _ _=>rfl) (fun _ _=>rfl)
  simp only [Pi.mul_apply,uGe,uHe,form_self,nuclearRepulsion_nucleiOf] at E
  change (molecule 11 6 (nucleiOf 5 ZZ uR)).groundEnergy≤_
  --> ⊢ (molecule 11 6 (nucleiOf 5 ZZ uR)).groundEnergy ≤ upp
  refine (regular_molecule _ _ _).groundEnergy_le ((smoothable_pauli 6).admits t P) (by rw [n]; simp) ?_
  --> ⊢ (molecule 11 6 (nucleiOf 5 ZZ uR)).energy (occupy 11 6 (combine NB ub (uU 0)) (combine NB ub (uU 1))) ≤ upp * ∫ (x : Config 11), occupy 11 6 (combine NB ub (uU 0)) (combine NB ub (uU 1)) x ^ 2
  rw [n,mul_one]; /-> ⊢ (molecule 11 6 (nucleiOf 5 ZZ uR)).energy (occupy 11 6 (combine NB ub (uU 0)) (combine NB ub (uU 1))) ≤ upp -/ exact E.le
end
end

-- Module Main
def Main.Facts : Prop :=
  ((-(36.5304 : ℝ)) < Numerics.«low») ∧
  (Numerics.«upp» < (-(30.51289 : ℝ))) ∧
  True
theorem Facts.G (h : _root_.Facts) : G.Facts :=
  ⟨h.1, trivial⟩
theorem Facts.B (h : _root_.Facts) : B.Facts := …  -- left out, as it's much like another proof
theorem Facts.L (h : _root_.Facts) : L.Facts :=
  ⟨h.2.2.2.2.2.2.2.2.1, h.2.2.2.2.2.2.2.2.2.1, trivial⟩
theorem Facts.T (h : _root_.Facts) : T.Facts :=
  ⟨h.2.2.2.2.2.2.2.2.2.2.1, h.2.2.2.2.2.2.2.2.2.2.2.1, trivial⟩
theorem Facts.S (h : _root_.Facts) : S.Facts :=
  ⟨h.2.2.2.2.2.2.2.2.2.2.2.2.1, trivial⟩
theorem Facts.U (h : _root_.Facts) : U.Facts :=
  ⟨h.2.2.2.2.2.2.2.2.2.2.2.2.2.1, h.2.2.2.2.2.2.2.2.2.2.2.2.2.2.1, trivial⟩
theorem Facts.Main (h : _root_.Facts) : Main.Facts :=
  ⟨h.2.2.2.2.2.2.2.2.2.2.2.2.2.2.2.1, h.2.2.2.2.2.2.2.2.2.2.2.2.2.2.2.2.1, trivial⟩
section
theorem main : Facts → Claim (-36.5304) ∧ ¬Claim (-30.51289) := by
  intro h
  --> h : Facts
  have l : ∀ y ∈ energyAt '' {R | ∀ a, ‖R a - sites a‖ ≤ 0.15}, Numerics.low ≤ y := by
    rintro _ ⟨R,r,rfl⟩
    --> R : Fin 5 → Space;  r : R ∈ {R | ∀ (a : Fin 5), ‖R a - sites a‖ ≤ 0.15}  ⊢ Numerics.low ≤ energyAt R
    have g := geo h.G r
    --> g : Geo R
    exact lower h.L h.B g (pw h.T h.S g)
  obtain ⟨R,r,u⟩ := upper h.U
  --> R : Fin 5 → Space;  r : ∀ (a : Fin 5), ‖R a - sites a‖ ≤ 0.15;  u : energyAt R ≤ Numerics.upp
  have a : Numerics.low ≤ quantity := le_csInf ⟨_,R,r,rfl⟩ l
  have b : quantity ≤ energyAt R := csInf_le ⟨_,l⟩ ⟨R,r,rfl⟩
  obtain ⟨p,q,-⟩ := h.Main
  --> p : -36.5304 < Numerics.low;  q : Numerics.upp < -30.51289
  unfold Claim
  --> ⊢ -36.5304 ≤ quantity ∧ ¬-30.51289 ≤ quantity
  exact ⟨by linarith, by intro c; /-> c : -30.51289 ≤ quantity  ⊢ False -/ linarith⟩
end
```
